# Two isomers of AlBeLiH: bounds proved in Lean

## Problem

I want rigorous lower and upper bounds on the ground-state energy of AlBeLiH at a geometry A minus that at a geometry B, in hartree. The Hamiltonian is the nonrelativistic Coulomb one, with fixed point nuclei, and each energy includes their repulsion. The Lean file below gives their positions in bohr. Each energy is the infimum over states of every spin.

## Result

The exact value is between -7.27680 and 7.30368.

## The claim in Lean 4

```lean
import Mathlib

open MeasureTheory

abbrev Space := EuclideanSpace ℝ (Fin 3)

/-- `N` quantum particles: their masses, their potential energy, and a condition on their wave function. -/
structure Particles (N : ℕ) where
  mass : Fin N → ℝ
  potential : (Fin N → Space) → ℝ
  Allowed : ((Fin N → Space) → ℝ) → Prop

def Particles.IsState {N : ℕ} (S : Particles N) (ψ : (Fin N → Space) → ℝ) : Prop :=
  ContDiff ℝ (⊤ : ℕ∞) ψ ∧ HasCompactSupport ψ ∧ S.Allowed ψ ∧ ∫ x, ψ x ^ 2 = 1

noncomputable def kinetic {N : ℕ} (mass : Fin N → ℝ) (ψ : (Fin N → Space) → ℝ)
    (x : Fin N → Space) : ℝ :=
  ∑ i, ∑ k, fderiv ℝ ψ x (Pi.single i (EuclideanSpace.single k 1)) ^ 2 / (2 * mass i)

noncomputable def Particles.energy {N : ℕ} (S : Particles N) (ψ : (Fin N → Space) → ℝ) : ℝ :=
  ∫ x, (kinetic S.mass ψ x + S.potential x * ψ x ^ 2)

noncomputable def Particles.groundEnergy {N : ℕ} (S : Particles N) : ℝ :=
  sInf (S.energy '' {ψ | S.IsState ψ})

/-- The Pauli principle for electrons, of which the first `up` have spin up and the rest spin down. -/
def Pauli {N : ℕ} (up : ℕ) (ψ : (Fin N → Space) → ℝ) : Prop :=
  ∀ i j : Fin N, i ≠ j → (i.val < up ↔ j.val < up) → ∀ x, ψ (x ∘ Equiv.swap i j) = -ψ x

/-- The Coulomb energy of electrons at `x`, among nuclei given as (charge, position). -/
noncomputable def coulomb {N : ℕ} (nuclei : List (ℝ × Space)) (x : Fin N → Space) : ℝ :=
  ∑ i, ((∑ j ∈ Finset.Iio i, 1 / ‖x i - x j‖) - (nuclei.map fun n => n.1 / ‖x i - n.2‖).sum)

/-- The Coulomb repulsion of the nuclei, with each pair counted once. -/
noncomputable def nuclearRepulsion : List (ℝ × Space) → ℝ
  | [] => 0
  | n :: rest => (rest.map fun m => n.1 * m.1 / ‖n.2 - m.2‖).sum + nuclearRepulsion rest

/-- `N` electrons, `up` of them with spin up, among fixed nuclei. -/
noncomputable def molecule (N up : ℕ) (nuclei : List (ℝ × Space)) : Particles N where
  mass _ := 1
  potential x := coulomb nuclei x + nuclearRepulsion nuclei
  Allowed := Pauli up

/-- The same particles, with a further condition on their wave function. -/
def Particles.restrict {N : ℕ} (S : Particles N) (P : ((Fin N → Space) → ℝ) → Prop) : Particles N :=
  { S with Allowed := fun ψ => S.Allowed ψ ∧ P ψ }

/-- The same particles, with `V` added to their potential energy. -/
def Particles.perturb {N : ℕ} (S : Particles N) (V : (Fin N → Space) → ℝ) : Particles N :=
  { S with potential := fun x => S.potential x + V x }

/-- The energy levels, by the min-max principle. They are counted from 0, with multiplicity. -/
noncomputable def Particles.level {N : ℕ} (S : Particles N) (k : ℕ) : ℝ :=
  sInf {E | ∃ ψ : Fin (k + 1) → (Fin N → Space) → ℝ, ∀ c : Fin (k + 1) → ℝ, ∑ a, c a ^ 2 = 1 →
    S.IsState (∑ a, c a • ψ a) ∧ S.energy (∑ a, c a • ψ a) ≤ E}

noncomputable def mean {N : ℕ} (f ψ : (Fin N → Space) → ℝ) : ℝ :=
  ∫ x, f x * ψ x ^ 2

/-- The value of `A` in the ground state, or its least value if there are several: the lower limit of
`A ψ` as the energy of `ψ` tends to the lowest. -/
noncomputable def Particles.groundValue {N : ℕ} (S : Particles N) (A : ((Fin N → Space) → ℝ) → ℝ) : ℝ :=
  sSup {a | ∃ ε > 0, ∀ ψ, S.IsState ψ → S.energy ψ ≤ S.groundEnergy + ε → a ≤ A ψ}

noncomputable def geometryA : List (ℝ × Space) :=
  [(3, !₂[0.041, -2.361, -3.306]), (13, !₂[-0.009, -0.113, 1.793]), (4, !₂[0.064, 1.928, -2.193]),
   (1, !₂[-0.256, 0.839, -4.622])]

noncomputable def geometryB : List (ℝ × Space) :=
  [(3, !₂[-3.193, -2.504, 0]), (4, !₂[-2.685, 2.303, 0]), (13, !₂[1.252, -0.21, 0]),
   (1, !₂[4.037, 1.033, 0])]

noncomputable def quantity : ℝ :=
  (molecule 21 11 geometryA).groundEnergy
    - (molecule 21 11 geometryB).groundEnergy

def Claim (bound : ℝ) : Prop :=
  bound ≤ quantity
```

## Numerical facts

These assertions were checked in ball arithmetic. The proof assumes them, as the proposition `Facts` about exact real numbers, with their definitions in the namespace `Numerics`. A body of `...` stands for an array in the certificate.

```python
# Left out here: 87 repetitive lines, which define qm_gauss_derivative, qm_gauss_coefficient, qm_boys_down, qm_hermite_coulomb, qm_expansion, qm_product, qm_overlap, qm_slopes, qm_triple, qm_cell, qm_below_gaussian, qm_below_shell and more.

def nZ(z: Nat) -> Real:
    return real(3) if z==0 else real(13) if z==1 else real(4) if z==2 else real(1)
def nX(i: Nat, k: Nat) -> Real:
    return ((real(0.041) if k==0 else real(-2.361) if k==1 else real(-3.306)) if i==0 else (real(-0.009) if k==0 else real(-0.113) if k==1 else real(1.793)) if i==1 else (real(0.064) if k==0 else real(1.928) if k==1 else real(-2.193)) if i==2 else (real(-0.256) if k==0 else real(0.839) if k==1 else real(-4.622)) if i==3 else (real(-3.193) if k==0 else real(-2.504) if k==1 else real(0)) if i==4 else (real(1.252) if k==0 else real(-0.21) if k==1 else real(0)) if i==5 else (real(-2.685) if k==0 else real(2.303) if k==1 else real(0)) if i==6 else (real(4.037) if k==0 else real(1.033) if k==1 else real(0)))
def dsq(i: Nat, j: Nat) -> Real:
    return sum((nX(i,k)-nX(j,k))**2 for k in range(3))
def nrep(g: Nat) -> Real:
    return sum(nZ(a)*nZ(b)/sqrt(dsq(4*g+a,4*g+b)) for a in range(4) for b in range(a))

def nE(i0: Nat, i1: Nat) -> Nat: ...
def nF(i0: Nat, i1: Nat) -> Nat: ...
def nN(i0: Nat, i1: Nat) -> Nat: ...
def nW(i0: Nat) -> Nat: ...
def jst(i0: Nat, i1: Nat) -> Nat: ...
def jb(i0: Nat) -> Nat: ...
def nK() -> Nat: ...
def pin(i0: Nat, i1: Nat, i2: Nat) -> Nat: ...
def ex(i0: Nat, i1: Nat, i2: Nat) -> Real: ...
def rho(i0: Nat, i1: Nat, i2: Nat) -> Real: ...
def rC(i0: Nat, i1: Nat, i2: Nat, i3: Nat) -> Real: ...
def rR(i0: Nat) -> Real: ...
def wt(i0: Nat, i1: Nat) -> Real: ...
def refq(i0: Nat, i1: Nat) -> Real: ...
def refv(i0: Nat) -> Real: ...
def shift(i0: Nat) -> Real: ...
def sig(i0: Nat, i1: Nat) -> Real: ...
def Lam(i0: Nat, i1: Nat, i2: Nat, i3: Nat) -> Real: ...
def He(i0: Nat, i1: Nat, i2: Nat, i3: Nat) -> Real: ...
@table(5)
def refa(k: Nat) -> Real:
    return 1/sqrt(1/(2*0.78**2)+refv(k))
def gmr(n: Nat, a: Real, r: Real, e: Real) -> Real:
    return erf(sqrt(a)*r)*sqrt(pi)/(2*sqrt(a)) if n==0 else (1-e)/(2*a) if n==1 else ((real(n)-1)*gmr(n-2,a,r,e)-r**(n-1)*e)/(2*a)
def gm(n: Nat, a: Real, r: Real) -> Real:
    return gmr(n,a,r,exp(-a*r**2))
@table(4, 7, 2, 12, 12)
def rS(z: Nat, l: Nat, k: Nat, a: Nat, b: Nat) -> Real:
    return sum(rC(z,l,a,e)*rC(z,l,b,f)*gm(2*l+2+k,ex(z,l,e)+ex(z,l,f),min(rho(z,l,e),rho(z,l,f))) for e in range(nE(z,l)) for f in range(nE(z,l)))
def nod(i: Nat, l: Nat, k: Nat) -> Real:
    return rR(i%4)*(k/nN(i,l))**2
def wix(i: Nat, l: Nat, k: Nat) -> Nat:
    return min(nW(i),((k+1)*(k+1)//nN(i,l)+1)**2*nW(i)//nN(i,l)**2)
def ki(K: Nat) -> Nat:
    return jb(K//1000)//7
def kl(K: Nat) -> Nat:
    return jb(K//1000)%7
def kk(K: Nat) -> Nat:
    return K-jst(ki(K),kl(K))
def cv(i: Nat, l: Nat, a: Real, b: Real, w: Real) -> Real:
    return min(300*w+3,-nZ(i%4)+sum(min(refq(i,k)*erf(refa(k)*a),refq(i,k)*erf(refa(k)*b)) for k in range(5))+shift(i)*a+w*l*(real(l)+1)/2/b)
def cc(a: Real, b: Real, w: Real, v: Real, s: Real) -> Real:
    return w/2-(abs(v)*(1+b/(b-a))+s)*(b-a)**2/b
def cu(a: Real, b: Real, v: Real) -> Real:
    return (v-(b-a)/b*abs(v))*(b**2-a**2)/2
@table(nK()+1)
def ka(K: Nat) -> Real:
    return nod(ki(K),kl(K),kk(K))
@table(nK()+1)
def kb(K: Nat) -> Real:
    return nod(ki(K),kl(K),kk(K)+1)
def kw(K: Nat) -> Real:
    return wt(ki(K),wix(ki(K),kl(K),kk(K)))
@table(nK()+1)
def kv(K: Nat) -> Real:
    return cv(ki(K),kl(K),ka(K),kb(K),kw(K))
def kq(K: Nat) -> Real:
    return cc(ka(K),kb(K),kw(K),kv(K),sig(ki(K),kl(K)))
@table(nK()+1)
def kc(K: Nat) -> Real:
    return kq(K)*ka(K)*kb(K)/(kb(K)-ka(K))
@table(nK())
def ku(K: Nat) -> Real:
    return cu(ka(K),kb(K),kv(K))+sum(real(30) if kk(K)==pin(ki(K),kl(K),a) else 0 for a in range(8))
@table(nK(), 17)
def km(K: Nat, e: Nat) -> Real:
    return gm(kl(K)+2,ex(ki(K)%4,kl(K),e),min(kb(K),rho(ki(K)%4,kl(K),e)))-gm(kl(K)+2,ex(ki(K)%4,kl(K),e),min(ka(K),rho(ki(K)%4,kl(K),e))) if e<nE(ki(K)%4,kl(K)) else 0
@table(nK(), 20)
def kg(K: Nat, a: Nat) -> Real:
    return (real(1) if kk(K)==pin(ki(K),kl(K),a) else 0) if a<8 else sum(rC(ki(K)%4,kl(K),a-8,e)*km(K,e) for e in range(nE(ki(K)%4,kl(K))))
@table(nK())
def ky(K: Nat) -> Real:
    return ku(K) if K==0 else ku(K)+ky(K-1)*(kc(K)/(ky(K-1)+kc(K)))
@table(nK())
def kd(K: Nat) -> Real:
    return 1/(ky(K)+kc(K+1))
@table(nK(), 20)
def kz(K: Nat, a: Nat) -> Real:
    return kg(K,a) if K==0 else kg(K,a)+kz(K-1,a)*(kc(K)*kd(K-1))
@table(8, 7, 20, 20)
def rG(i: Nat, l: Nat, a: Nat, b: Nat) -> Real:
    return sum(kd(jst(i,l)+k)*(kz(jst(i,l)+k,a)*kz(jst(i,l)+k,b)) for k in range(nN(i,l)))+(0 if a<8 or b<8 else rS(i%4,l,1,a-8,b-8)/sig(i,l))
def rM(i: Nat, l: Nat, a: Nat, b: Nat) -> Real:
    return (real(30) if a==b and a<8 else 0)+(0 if a<8 or b<8 else He(i,l,a-8,b-8))
assert all(0<rR(z) and all(0<ex(z,l,e) and 0<=rho(z,l,e) and rho(z,l,e)<=rR(z) for l in range(7) for e in range(nE(z,l))) and nF(z,6)==0 for z in range(4))
assert all(0<=shift(i) and wt(i,1400)==0 and all(wt(i,n+1)<=wt(i,n) for n in range(1400)) for i in range(8))
assert all(0<nN(i,l) and 0<sig(i,l) and kc(jst(i,l))==0 and kc(jst(i,l)+nN(i,l))==0 and all(pin(i,l,a)<nN(i,l) for a in range(8)) for i in range(8) for l in range(7))
assert all(ki(jst(i,l)+k)==i and kl(jst(i,l)+k)==l and 0<=kq(jst(i,l)+k) and 0<kd(jst(i,l)+k) and wix(i,l,k)<=1400 and 100*nod(i,l,k+1)**2<real(wix(i,l,k))+1 for i in range(8) for l in range(7) for k in range(nN(i,l)))
assert all(psd(8+nF(i%4,l),lambda a,b: 2*Lam(i,l,a,b)-sum(Lam(i,l,a,c)*rG(i,l,c,d)*Lam(i,l,b,d) for c in range(8+nF(i%4,l)) for d in range(8+nF(i%4,l)))-rM(i,l,a,b)) for i in range(8) for l in range(7))

@table(25)
def mn(c: Nat) -> Nat:
    return (1 if c==0 else 1 if c==1 else 1 if c==2 else 1 if c==3 else 1 if c==4 else 1 if c==5 else 3 if c==6 else 1 if c==7 else 2 if c==8 else 2 if c==9 else 1 if c==10 else 3 if c==11 else 3 if c==12 else 3 if c==13 else 2 if c==14 else 2 if c==15 else 2 if c==16 else 2 if c==17 else 3 if c==18 else 3 if c==19 else 6 if c==20 else 3 if c==21 else 4 if c==22 else 2 if c==23 else 3)
@table(25, 6, 3)
def mp(c: Nat, t: Nat, k: Nat) -> Nat:
    return (((0 if k==0 else 0 if k==1 else 0)) if c==0 else ((0 if k==0 else 1 if k==1 else 0)) if c==1 else ((0 if k==0 else 0 if k==1 else 1)) if c==2 else ((1 if k==0 else 0 if k==1 else 0)) if c==3 else ((1 if k==0 else 1 if k==1 else 0)) if c==4 else ((0 if k==0 else 1 if k==1 else 1)) if c==5 else ((2 if k==0 else 0 if k==1 else 0) if t==0 else (0 if k==0 else 2 if k==1 else 0) if t==1 else (0 if k==0 else 0 if k==1 else 2)) if c==6 else ((1 if k==0 else 0 if k==1 else 1)) if c==7 else ((2 if k==0 else 0 if k==1 else 0) if t==0 else (0 if k==0 else 2 if k==1 else 0)) if c==8 else ((2 if k==0 else 1 if k==1 else 0) if t==0 else (0 if k==0 else 3 if k==1 else 0)) if c==9 else ((1 if k==0 else 1 if k==1 else 1)) if c==10 else ((2 if k==0 else 1 if k==1 else 0) if t==0 else (0 if k==0 else 3 if k==1 else 0) if t==1 else (0 if k==0 else 1 if k==1 else 2)) if c==11 else ((2 if k==0 else 0 if k==1 else 1) if t==0 else (0 if k==0 else 2 if k==1 else 1) if t==1 else (0 if k==0 else 0 if k==1 else 3)) if c==12 else ((3 if k==0 else 0 if k==1 else 0) if t==0 else (1 if k==0 else 2 if k==1 else 0) if t==1 else (1 if k==0 else 0 if k==1 else 2)) if c==13 else ((2 if k==0 else 0 if k==1 else 1) if t==0 else (0 if k==0 else 2 if k==1 else 1)) if c==14 else ((3 if k==0 else 0 if k==1 else 0) if t==0 else (1 if k==0 else 2 if k==1 else 0)) if c==15 else ((3 if k==0 else 1 if k==1 else 0) if t==0 else (1 if k==0 else 3 if k==1 else 0)) if c==16 else ((2 if k==0 else 1 if k==1 else 1) if t==0 else (0 if k==0 else 3 if k==1 else 1)) if c==17 else ((3 if k==0 else 1 if k==1 else 0) if t==0 else (1 if k==0 else 3 if k==1 else 0) if t==1 else (1 if k==0 else 1 if k==1 else 2)) if c==18 else ((2 if k==0 else 1 if k==1 else 1) if t==0 else (0 if k==0 else 3 if k==1 else 1) if t==1 else (0 if k==0 else 1 if k==1 else 3)) if c==19 else ((4 if k==0 else 0 if k==1 else 0) if t==0 else (2 if k==0 else 2 if k==1 else 0) if t==1 else (2 if k==0 else 0 if k==1 else 2) if t==2 else (0 if k==0 else 4 if k==1 else 0) if t==3 else (0 if k==0 else 2 if k==1 else 2) if t==4 else (0 if k==0 else 0 if k==1 else 4)) if c==20 else ((3 if k==0 else 0 if k==1 else 1) if t==0 else (1 if k==0 else 2 if k==1 else 1) if t==1 else (1 if k==0 else 0 if k==1 else 3)) if c==21 else ((4 if k==0 else 0 if k==1 else 0) if t==0 else (2 if k==0 else 0 if k==1 else 2) if t==1 else (0 if k==0 else 4 if k==1 else 0) if t==2 else (0 if k==0 else 2 if k==1 else 2)) if c==22 else ((3 if k==0 else 0 if k==1 else 1) if t==0 else (1 if k==0 else 2 if k==1 else 1)) if c==23 else ((4 if k==0 else 0 if k==1 else 0) if t==0 else (2 if k==0 else 2 if k==1 else 0) if t==1 else (0 if k==0 else 4 if k==1 else 0)))
def mr(c: Nat, t: Nat) -> Real:
    return ((real(1)) if c==0 else (real(1)) if c==1 else (real(1)) if c==2 else (real(1)) if c==3 else (real(6)) if c==4 else (real(3)) if c==5 else (real(-0.5) if t==0 else real(-0.5) if t==1 else real(1)) if c==6 else (real(3)) if c==7 else (real(3) if t==0 else real(-3)) if c==8 else (real(45) if t==0 else real(-15)) if c==9 else (real(30)) if c==10 else (real(-1.5) if t==0 else real(-1.5) if t==1 else real(6)) if c==11 else (real(-1.5) if t==0 else real(-1.5) if t==1 else real(1)) if c==12 else (real(-1.5) if t==0 else real(-1.5) if t==1 else real(6)) if c==13 else (real(15) if t==0 else real(-15)) if c==14 else (real(15) if t==0 else real(-45)) if c==15 else (real(420) if t==0 else real(-420)) if c==16 else (real(315) if t==0 else real(-105)) if c==17 else (real(-15) if t==0 else real(-15) if t==1 else real(90)) if c==18 else (real(-7.5) if t==0 else real(-7.5) if t==1 else real(10)) if c==19 else (real(0.375) if t==0 else real(0.75) if t==1 else real(-3) if t==2 else real(0.375) if t==3 else real(-3) if t==4 else real(1)) if c==20 else (real(-7.5) if t==0 else real(-7.5) if t==1 else real(10)) if c==21 else (real(-7.5) if t==0 else real(45) if t==1 else real(7.5) if t==2 else real(-45)) if c==22 else (real(105) if t==0 else real(-315)) if c==23 else (real(105) if t==0 else real(-630) if t==1 else real(105)))
@table(25)
def lc(c: Nat) -> Nat:
    return 0 if c<1 else 1 if c<4 else 2 if c<9 else 3 if c<16 else 4
def hnorm(l: Nat, m: Nat) -> Real:
    return sqrt((2*real(l)+1)*factorial(l-m)/((real(4) if m==0 else real(2))*pi*factorial(l+m)))
@table(25, 6)
def mc(c: Nat, t: Nat) -> Real:
    return hnorm(lc(c),(c-lc(c)*(lc(c)+1))+(lc(c)*(lc(c)+1)-c))*mr(c,t)
def mm(n: Nat) -> Real:
    return sqrt(pi)*prod(real(j)+1/2 for j in range(n//2)) if n%2==0 else 0
@table(9, 9, 9)
def c1(i: Nat, j: Nat, k: Nat) -> Real:
    return choose(j,k)*mm(k)*mm(i+(j-k))
def c3(K: Nat, a: Nat, b: Nat, c: Nat, d: Nat, e: Nat, f: Nat) -> Real:
    return sum(c1(a,d,x)*c1(b,e,y)*c1(c,f,z) if x+y+z==2*K else 0 for x in range(d+1) for y in range(e+1) for z in range(f+1))
@table(25, 25, 25, 25, 5)
def ang(a: Nat, b: Nat, c: Nat, d: Nat, K: Nat) -> Real:
    return sum(mc(a,s)*mc(b,t)*mc(c,u)*mc(d,v)*c3(K,mp(a,s,0)+mp(c,u,0),mp(a,s,1)+mp(c,u,1),mp(a,s,2)+mp(c,u,2),mp(b,t,0)+mp(d,v,0),mp(b,t,1)+mp(d,v,1),mp(b,t,2)+mp(d,v,2)) for s in range(mn(a)) for t in range(mn(b)) for u in range(mn(c)) for v in range(mn(d)))
def rr(b: Real, P: Real, Q: Real, I: Nat, J: Nat, k: Nat) -> Real:
    t = b/(Q+b)
    return t**(J-k)/(sqrt(Q+b)**(k+3)*sqrt(P+Q*t)**(I+(J-k)+3))

def nP(i0: Nat) -> Nat: ...
def nT(i0: Nat, i1: Nat) -> Nat: ...
def pb(i0: Nat, i1: Nat) -> Nat: ...
def pl(i0: Nat, i1: Nat) -> Nat: ...
def pe(i0: Nat, i1: Nat) -> Nat: ...
def nS(i0: Nat) -> Nat: ...
def sl(i0: Nat, i1: Nat) -> Nat: ...
def sa(i0: Nat, i1: Nat) -> Nat: ...
def so(i0: Nat, i1: Nat) -> Nat: ...
def nM(i0: Nat) -> Nat: ...
def nO(i0: Nat) -> Nat: ...
def ol(i0: Nat, i1: Nat) -> Nat: ...
def ok(i0: Nat, i1: Nat) -> Nat: ...
def oa(i0: Nat, i1: Nat) -> Nat: ...
def oi(i0: Nat, i1: Nat, i2: Nat, i3: Nat) -> Nat: ...
def sh(i0: Nat, i1: Nat) -> Nat: ...
def ch(i0: Nat, i1: Nat) -> Nat: ...
def blk(i0: Nat) -> Nat: ...
def rep(i0: Nat) -> Nat: ...
def nB(i0: Nat, i1: Nat) -> Nat: ...
def pos(i0: Nat, i1: Nat, i2: Nat, i3: Nat) -> Nat: ...
def ma(i0: Nat, i1: Nat, i2: Nat) -> Nat: ...
def mb(i0: Nat, i1: Nat, i2: Nat) -> Nat: ...
def xo(i0: Nat, i1: Nat) -> Nat: ...
def rT(i0: Nat) -> Real: ...
def yb(i0: Nat) -> Real: ...
def yc(i0: Nat, i1: Nat) -> Real: ...
def cgh(i0: Nat, i1: Nat, i2: Nat) -> Real: ...
def cgl(i0: Nat, i1: Nat, i2: Nat) -> Real: ...
def xd(i0: Nat, i1: Nat) -> Real: ...
@table(144, 25, 25)
def CG(u: Nat, a: Nat, b: Nat) -> Real:
    return cgh(u,a,b)+cgl(u,a,b)
def rq(b: Real, P: Real, Q: Real, I: Nat, J: Nat, K: Nat) -> Real:
    q = Q+b
    t = b/q
    p = P+Q*t
    return t**(J-2*K)/(q**(K+1)*p**((I+J)//2-K+1)*sqrt(q*p))
def ry(z: Nat, P: Real, Q: Real, I: Nat, J: Nat, K: Nat) -> Real:
    return sum(yc(z,n)*rq(yb(n),P,Q,I,J,K) for n in range(27)) if (I+J)%2==0 and 2*K<=J else 0
def px(z: Nat, e: Nat) -> Real:
    return ex(z,pl(z,e),pe(z,e))
@table(3, 51, 51, 51, 51, 5)
def Rp(z: Nat, a: Nat, b: Nat, c: Nat, d: Nat, K: Nat) -> Real:
    return ry(z,px(z,a)+px(z,c),px(z,b)+px(z,d),pl(z,a)+pl(z,c),pl(z,b)+pl(z,d),K) if a<nP(z) and b<nP(z) and c<nP(z) and d<nP(z) else 0
@table(3, 31, 17)
def sC(z: Nat, s: Nat, e: Nat) -> Real:
    return rC(z,sl(z,s),sa(z,s),e)
@table(3, 51, 51, 31, 31, 5)
def Rh(z: Nat, a: Nat, b: Nat, r: Nat, s: Nat, K: Nat) -> Real:
    return sum(sC(z,r,c)*sum(sC(z,s,d)*Rp(z,a,b,pb(z,sl(z,r))+c,pb(z,sl(z,s))+d,K) for d in range(nT(z,sl(z,s)))) for c in range(nT(z,sl(z,r))))
@table(3, 31, 31, 31, 31, 5)
def Rs(z: Nat, p: Nat, q: Nat, r: Nat, s: Nat, K: Nat) -> Real:
    return sum(sC(z,p,a)*sum(sC(z,q,b)*Rh(z,pb(z,sl(z,p))+a,pb(z,sl(z,q))+b,r,s,K) for b in range(nT(z,sl(z,q)))) for a in range(nT(z,sl(z,p))))
@table(144, 5, 5)
def cgn(u: Nat, a: Nat, b: Nat) -> Real:
    return sum(abs(CG(u,a*a+p,b*b+q)) for p in range(2*a+1) for q in range(2*b+1))
def Ah(a: Nat, b: Nat, c: Nat, d: Nat, K: Nat, u: Nat, v: Nat) -> Real:
    return 0 if cgn(u,a,b)==0 or cgn(v,c,d)==0 else sum(0 if CG(u,a*a+p,b*b+q)==0 else CG(u,a*a+p,b*b+q)*sum(0 if CG(v,c*c+r,d*d+s)==0 else CG(v,c*c+r,d*d+s)*ang(a*a+p,b*b+q,c*c+r,d*d+s,K) for r in range(2*c+1) for s in range(2*d+1)) for p in range(2*a+1) for q in range(2*b+1))
@table(5, 5, 5, 5, 5, 16)
def Ab(a: Nat, b: Nat, c: Nat, d: Nat, K: Nat, n: Nat) -> Real:
    return Ah(a,b,c,d,K,rep(n),rep(n))
@table(3, 16, 410, 410)
def Yb(z: Nat, b: Nat, p: Nat, q: Nat) -> Real:
    return sum(Rs(z,ma(z,b,p),mb(z,b,p),ma(z,b,q),mb(z,b,q),K)*Ab(sl(z,ma(z,b,p)),sl(z,mb(z,b,p)),sl(z,ma(z,b,q)),sl(z,mb(z,b,q)),K,b) for K in range(5))+(0.0000001 if p==q else 0)
def XX(i: Nat, t: Nat, b: Nat, p: Nat, q: Nat) -> Real:
    return xd(t,xo(i,b)+max(p,q)*(max(p,q)+1)//2+min(p,q))
@table(8, 16, 410, 410)
def YT(i: Nat, b: Nat, p: Nat, q: Nat) -> Real:
    return sum(Yb(i%4,b,p,r)*XX(i,0,b,q,r) for r in range(nB(i%4,b))) if p<nB(i%4,b) and q<nB(i%4,b) else 0
def Wm(i: Nat, b: Nat, p: Nat, q: Nat) -> Real:
    return 2*XX(i,0,b,p,q)-sum(XX(i,0,b,p,r)*YT(i,b,r,q) for r in range(nB(i%4,b)))
assert all(sl(z,s)<5 and nT(z,sl(z,s))<=nE(z,sl(z,s)) and all(e<nT(z,sl(z,s)) or sC(z,s,e)==0 for e in range(nE(z,sl(z,s)))) and all(rho(z,sl(z,s),e)==rT(z) and pb(z,sl(z,s))+e<nP(z) and pl(z,pb(z,sl(z,s))+e)==sl(z,s) and pe(z,pb(z,sl(z,s))+e)==e for e in range(nT(z,sl(z,s)))) for z in range(4) for s in range(nS(z)))
assert all(so(z,s)+k<nM(z) and sh(z,so(z,s)+k)==s and ol(z,so(z,s)+k)==sl(z,s) and oa(z,so(z,s)+k)==sa(z,s) and ok(z,so(z,s)+k)==k and ch(z,so(z,s)+k)==sl(z,s)*sl(z,s)+k for z in range(4) for s in range(nS(z)) for k in range(2*sl(z,s)+1))
assert all(so(z,sh(z,p))<=p and p<so(z,sh(z,p))+(2*sl(z,sh(z,p))+1) and ch(z,p)<25 and lc(ch(z,p))==sl(z,sh(z,p)) and sh(z,p)<nS(z) for z in range(4) for p in range(nM(z)))
assert all(ma(z,b,j)<nS(z) and mb(z,b,j)<nS(z) and pos(z,b,ma(z,b,j),mb(z,b,j))==j and all(pos(z,b,s,t)!=j or (s==ma(z,b,j) and t==mb(z,b,j)) for s in range(nS(z)) for t in range(nS(z))) for z in range(4) for b in range(16) for j in range(nB(z,b)))
assert all(nM(z)<=200 and nM(z)<=nO(z) and all(nB(z,b)<=500 for b in range(16)) and all(ol(z,p)<7 and ok(z,p)<2*ol(z,p)+1 for p in range(nO(z))) for z in range(4))
assert all(blk(u)<16 for u in range(144))
assert all(abs(Rs(z,p,q,r,s,K))<=real(10)**11 for z in range(4) for p in range(nS(z)) for q in range(nS(z)) for r in range(nS(z)) for s in range(nS(z)) for K in range(5))
assert all(abs(Ah(a,b,c,d,K,u,v)-(Ab(a,b,c,d,K,blk(u)) if u==v else 0))<=1/real(10)**24 for u in range(144) for v in range(144) for a in range(5) for b in range(5) for c in range(5) for d in range(5) for K in range(5))

def cvec(i0: Nat, i1: Nat) -> Real: ...
@table(16, 25, 25, 25, 25)
def PI(n: Nat, a: Nat, b: Nat, c: Nat, d: Nat) -> Real:
    return sum(CG(u,a,b)*CG(u,c,d) if blk(u)==n else 0 for u in range(144))
def PIc(t: Nat, n: Nat, p: Nat, q: Nat, r: Nat, s: Nat) -> Real:
    return PI(n,p,r,s,q) if t==0 else PI(n,q,s,r,p) if t==1 else PI(n,p,s,r,q) if t==2 else PI(n,q,r,s,p)
@table(5, 5, 5, 5, 4, 16, 16)
def w6(a: Nat, b: Nat, c: Nat, d: Nat, t: Nat, n: Nat, m: Nat) -> Real:
    return sum(PIc(t,n,a*a+p,b*b+q,c*c+r,d*d+s)*PI(m,a*a+p,b*b+q,c*c+r,d*d+s) for p in range(2*a+1) for q in range(2*b+1) for r in range(2*c+1) for s in range(2*d+1))/(rep(m+1)-rep(m))
def Xt(i: Nat, t: Nat, b: Nat, p: Nat, q: Nat, r: Nat, s: Nat) -> Real:
    return XX(i,t,b,pos(i%4,b,p,q),pos(i%4,b,r,s)) if pos(i%4,b,p,q)<nB(i%4,b) and pos(i%4,b,r,s)<nB(i%4,b) else 0
def Xc(i: Nat, t: Nat, n: Nat, p: Nat, q: Nat, r: Nat, s: Nat) -> Real:
    return Xt(i,2,n,p,r,s,q)/2-Xt(i,3,n,p,r,s,q)/4 if t==0 else Xt(i,2,n,q,s,r,p)/2-Xt(i,3,n,q,s,r,p)/4 if t==1 else -Xt(i,3,n,p,s,r,q)/2 if t==2 else -Xt(i,3,n,q,r,s,p)/2
def Zf(i: Nat, m: Nat, p: Nat, q: Nat, r: Nat, s: Nat) -> Real:
    return sum(Xc(i,t,n,p,q,r,s)*w6(sl(i%4,p),sl(i%4,q),sl(i%4,r),sl(i%4,s),t,n,m) for t in range(4) for n in range(16))
def Zb(i: Nat, b: Nat, p: Nat, q: Nat) -> Real:
    return Zf(i,b,ma(i%4,b,p),mb(i%4,b,p),ma(i%4,b,q),mb(i%4,b,q))
def EX(i: Nat, t: Nat, p: Nat, q: Nat, r: Nat, s: Nat) -> Real:
    return sum(Xt(i,t,b,sh(i%4,p),sh(i%4,q),sh(i%4,r),sh(i%4,s))*PI(b,ch(i%4,p),ch(i%4,q),ch(i%4,r),ch(i%4,s)) for b in range(16))
@table(8, 140, 140)
def cs(i: Nat, p: Nat, q: Nat) -> Real:
    return CG(0,ch(i%4,p),ch(i%4,q))*cvec(i,pos(i%4,0,sh(i%4,p),sh(i%4,q)))
@table(8, 140, 140)
def Hc(i: Nat, p: Nat, q: Nat) -> Real:
    return sum(0 if cs(i,r,s)==0 else cs(i,r,s)*(EX(i,2,p,q,r,s)+EX(i,2,r,s,p,q)) for r in range(nM(i%4)) for s in range(nM(i%4))) if p<nM(i%4) and q<nM(i%4) else 0
@table(8, 320, 320)
def Hm(i: Nat, p: Nat, q: Nat) -> Real:
    return Hc(i,p,q)+sum(2*EX(i,1,r,p,r,q)+2*EX(i,1,p,r,q,r)-EX(i,1,r,p,q,r)-EX(i,1,p,r,r,q)-EX(i,2,p,r,q,r)-3/2*EX(i,3,p,r,q,r) for r in range(nM(i%4))) if p<nM(i%4) and q<nM(i%4) else 0
def H0(i: Nat) -> Real:
    return sum(2*EX(i,1,p,q,q,p)-4*EX(i,1,p,q,p,q)-Hc(i,p,q)*cs(i,p,q)/2 for p in range(nM(i%4)) for q in range(nM(i%4)))
assert all(abs(PIc(t,n,p,q,r,s)-sum(w6(lc(p),lc(q),lc(r),lc(s),t,n,m)*PI(m,p,q,r,s) for m in range(16)))<=1/real(10)**28 for p in range(25) for q in range(25) for r in range(25) for s in range(25) for t in range(4) for n in range(16))
assert all(pos(z,blk(u),sh(z,p),sh(z,q))<nB(z,blk(u)) or CG(u,ch(z,p),ch(z,q))==0 for z in range(4) for p in range(nM(z)) for q in range(nM(z)) for u in range(144))
assert all(all(abs(XX(i,t,b,p,q))<=1000000 for p in range(nB(i%4,b)) for q in range(nB(i%4,b))) and (t==0 or psd(nB(i%4,b),lambda p,q: XX(i,t,b,p,q))) for i in range(8) for t in range(4) for b in range(16))
assert all(psd(nB(i%4,b),lambda p,q: Wm(i,b,p,q)/2-XX(i,1,b,p,q)-Zb(i,b,p,q)) for b in range(16) for i in range(8))

def Pn(i0: Nat, i1: Nat, i2: Nat, i3: Nat) -> Real: ...
def aE(i0: Nat) -> Real: ...
def ym(i0: Nat, i1: Nat) -> Real: ...
def yo(i0: Nat, i1: Nat) -> Real: ...
def Bf(i: Nat, p: Nat, q: Nat) -> Real:
    return sum(sum(He(i,l,a,b) if oi(i%4,l,k,b)==q else 0 for b in range(nF(i%4,l))) if oi(i%4,l,k,a)==p else 0 for l in range(6) for k in range(2*l+1) for a in range(nF(i%4,l)))
def Pf(i: Nat, p: Nat, q: Nat) -> Real:
    return Pn(i,ol(i%4,p),oa(i%4,p),oa(i%4,q)) if ol(i%4,p)==ol(i%4,q) and ok(i%4,p)==ok(i%4,q) else 0
def Sf(z: Nat, p: Nat, q: Nat) -> Real:
    return rS(z,ol(z,p),0,oa(z,p),oa(z,q)) if ol(z,p)==ol(z,q) and ok(z,p)==ok(z,q) else 0
def yP(z: Nat, r: Real, R: Real, k: Nat) -> Real:
    return sum(qm_below_gaussian(yc(z,n+1),yb(n+1),5,r,R,k) for n in range(26))
def yL(z: Nat, r: Real, R: Real) -> Real:
    return yP(z,r,R,0)+sum(min(0,yP(z,r,R,k+1)) for k in range(5))+yc(z,0)
assert all(psd(2*nO(z),lambda p,q: (real(1) if p==q else 0)-(Sf(z,p//2,q//2) if p%2==q%2 else 0)) for z in range(4))
assert all(oi(z,l,k,a)<nO(z) and ol(z,oi(z,l,k,a))==l and ok(z,oi(z,l,k,a))==k and oa(z,oi(z,l,k,a))==a for z in range(4) for l in range(6) for k in range(2*l+1) for a in range(nF(z,l)))
assert all(0<=yb(n) for n in range(27))
assert all(yo(z,0)==0 and yo(z,3000)==0 and all(0<=yL(z,yo(z,j),yo(z,j+1)) for j in range(3000)) for z in range(4))
assert all(ym(z,0)==0 and 2*rT(z)<=ym(z,40000) and all(0<=ym(z,j) and 0<1-0.998*erf(0.78*ym(z,j+1)) and ym(z,j+1)<=yL(z,ym(z,j),ym(z,j+1))*(1-0.998*erf(0.78*ym(z,j+1))) for j in range(40000)) for z in range(4))
assert all(psd(nO(i%4),lambda p,q: Pf(i,p,q)) and psd(nO(i%4),lambda p,q: Hm(i,p,q)+Bf(i,p,q)+Pf(i,p,q)) and aE(i)<=show(H0(i)-2*sum(Pf(i,p,p) for p in range(nO(i%4)))-0.000000001) for i in range(8))
assert yb(0)==0

def hn() -> Nat: ...
def ha(i0: Nat, i1: Nat) -> Real: ...
def hA(i0: Nat, i1: Nat, i2: Nat) -> Real: ...
def hC(i0: Nat, i1: Nat, i2: Nat, i3: Nat) -> Real: ...
def hE(i0: Nat) -> Real: ...
def fb(x: Real) -> Real:
    return boys(0,x) if x<0.000000000001 else erf(sqrt(x))*sqrt(pi/x)/2
@table(2, hn(), hn())
def hp(g: Nat, p: Nat, q: Nat) -> Real:
    return ha(g,p)+ha(g,q)
@table(2, hn(), hn(), 3)
def hP(g: Nat, p: Nat, q: Nat, k: Nat) -> Real:
    return (ha(g,p)*hA(g,p,k)+ha(g,q)*hA(g,q,k))/hp(g,p,q)
@table(2, hn(), hn())
def hK(g: Nat, p: Nat, q: Nat) -> Real:
    return prod(exp(-(ha(g,p)*ha(g,q)/hp(g,p,q))*(hA(g,p,k)-hA(g,q,k))**2) for k in range(3))*pi/hp(g,p,q)
@table(2, hn(), hn())
def hS(g: Nat, p: Nat, q: Nat) -> Real:
    return prod(qm_overlap(ha(g,p),hA(g,p,k),0,ha(g,q),hA(g,q,k),0) for k in range(3))
def hT(g: Nat, p: Nat, q: Nat, k: Nat) -> Real:
    return prod(qm_slopes(ha(g,p),hA(g,p,j),0,ha(g,q),hA(g,q,j),0) if j==k else qm_overlap(ha(g,p),hA(g,p,j),0,ha(g,q),hA(g,q,j),0) for j in range(3))
def hV(g: Nat, p: Nat, q: Nat, i: Nat) -> Real:
    return 2*hK(g,p,q)*fb(hp(g,p,q)*sum((hP(g,p,q,k)-nX(i,k))**2 for k in range(3)))
def hH(g: Nat, p: Nat, q: Nat) -> Real:
    return sum(hT(g,p,q,k)/2 for k in range(3))-sum(nZ(a)*hV(g,p,q,4*g+a) for a in range(4))
def hG(g: Nat, p: Nat, q: Nat, r: Nat, s: Nat) -> Real:
    t = hp(g,p,q)+hp(g,r,s)
    return 2*hK(g,p,q)*hK(g,r,s)*sqrt(pi/t)*fb(hp(g,p,q)*hp(g,r,s)/t*sum((hP(g,p,q,k)-hP(g,r,s,k))**2 for k in range(3)))
@table(2, 2, 11, 11)
def hO(g: Nat, s: Nat, i: Nat, j: Nat) -> Real:
    return sum(hC(g,s,j,p)*sum(hS(g,p,q)*hC(g,s,i,q) for q in range(hn())) for p in range(hn()))
@table(2, 2, 11, 11)
def hW(g: Nat, s: Nat, i: Nat, j: Nat) -> Real:
    return hO(g,s,i,j)-sum(hW(g,s,k,j)*hW(g,s,k,i)/hW(g,s,k,k) for k in range(i))
@table(2, 2, 11, hn())
def hU(g: Nat, s: Nat, i: Nat, p: Nat) -> Real:
    return (hC(g,s,i,p)-sum(hW(g,s,k,i)/sqrt(hW(g,s,k,k))*hU(g,s,k,p) for k in range(i)))/sqrt(hW(g,s,i,i))
@table(2, 2, hn(), hn())
def hD(g: Nat, s: Nat, p: Nat, q: Nat) -> Real:
    return sum(hU(g,s,i,p)*hU(g,s,i,q) for i in range(11-s))
@table(2, hn(), hn())
def hR(g: Nat, p: Nat, q: Nat) -> Real:
    return hD(g,0,p,q)+hD(g,1,p,q)
def hF(g: Nat, p: Nat, q: Nat, r: Nat, s: Nat) -> Real:
    return (2*hR(g,p,q)*hR(g,r,s)-sum(hD(g,t,p,s)*hD(g,t,q,r)+hD(g,t,p,r)*hD(g,t,q,s) for t in range(2)))*hG(g,p,q,r,s)
def hJ(g: Nat, p: Nat, q: Nat) -> Real:
    return sum(hF(g,p,q,r,r)+2*sum(hF(g,p,q,r,s) for s in range(r)) for r in range(hn()))
@table(hn(), 2)
def hL(p: Nat, g: Nat) -> Real:
    return hJ(g,p,p)+2*sum(hJ(g,p,q) for q in range(p))
assert all(all(0<ha(g,p) for p in range(hn())) and all(0<hW(g,s,i,i) for s in range(2) for i in range(11-s)) and show(nrep(g)+sum(hR(g,p,q)*hH(g,p,q) for p in range(hn()) for q in range(hn()))+sum(hL(p,g) for p in range(hn()))/4)<=hE(g) for g in range(2))

def dn(i0: Nat, i1: Nat, i2: Nat) -> Nat: ...
def mesh(i0: Nat, i1: Nat, i2: Nat) -> Real: ...
def vm(i0: Nat, i1: Nat) -> Real: ...
def lE(i0: Nat) -> Real: ...
def vP(i: Nat, r: Real, R: Real, k: Nat) -> Real:
    return qm_below_power(-nZ(i%4),1,5,r,R,k)+sum(qm_below_soft(refq(i,n),refa(n),5,r,R,k) for n in range(5))
def kref(i: Nat, j: Nat, a: Nat, b: Nat) -> Real:
    m = 1/sqrt(refv(a)+refv(b))
    return 2*m/sqrt(pi)*boys(0,m**2*dsq(i,j))
def eref(g: Nat) -> Real:
    return sum(refq(4*g+a,m)/0.998*kref(4*g+a,4*g+b,m,n)*(refq(4*g+b,n)/0.998) for a in range(4) for m in range(5) for b in range(4) for n in range(5))
assert all(vm(i,0)==rR(i%4) and vm(i,600)==0 and all(-shift(i)<=vP(i,vm(i,j),vm(i,j+1),0)+sum(min(0,vP(i,vm(i,j),vm(i,j+1),k+1)) for k in range(5)) for j in range(600)) for i in range(8))
assert all(mesh(g,k,0)+rR(a)<=nX(4*g+a,k) and nX(4*g+a,k)+rR(a)<=mesh(g,k,400) and all(dn(4*g+a,k,j)==0 or dn(4*g+a,k,j)<=100*max(0,max(mesh(g,k,j)-nX(4*g+a,k),nX(4*g+a,k)-mesh(g,k,j+1)))**2 for j in range(400)) for g in range(2) for a in range(4) for k in range(3))
assert all(sum(wt(4*g+a,min(1400,dn(4*g+a,0,x)+dn(4*g+a,1,y)+dn(4*g+a,2,z))) for a in range(4))<=1 for g in range(2) for x in range(400) for y in range(400) for z in range(400))
assert all(a==b or rT(a)+rT(b)<sqrt(dsq(4*g+a,4*g+b)) for g in range(2) for a in range(4) for b in range(4))
assert all(0<refv(k) for k in range(5))
assert all(lE(g)<=show(sum(aE(4*g+a) for a in range(4))+(nrep(g)-0.998*(eref(g)/2+21/sqrt(2*pi*(1/(2*0.78**2))))-21*sum(shift(4*g+a) for a in range(4)))) for g in range(2))

assert -7.27680<=lE(0)-hE(1) and hE(0)-lE(1)<7.30368
```

The certificate's arrays, by value or by size: rR = [3.4, 3.7, 3.3, 2.3]; hn = 85; ha: 2 × 85; hA: 2 × 85 × 3; hC: 2 × 2 × 11 × 85; hE = [-264.45000892659675, -264.37883985703553]; lE = [-271.62050216297183, -271.73942449982644]; jb: 2393; nK = 2392000; refv = [0.01, 0.2, 0.5, 1.0, 1.8]; yb: 27; cgh: 144 × 25 × 25; cgl: 144 × 25 × 25; blk: 144; rep = [0, 1, 4, 7, 12, 17, 24, 31, 40, 49, 60, 71, 84, 97, 112, 127, 144]; xd: 4 × 878150; mesh: 2 × 3 × 401; refq: 9 × 5; shift: 9; wt: 9 × 1401; nW = [1156, 1369, 1089, 529, 1156, 1369, 1089, 529, 0]; dn: 8 × 3 × 400; vm: 8 × 601; nN: 9 × 7; jst: 9 × 7; pin: 8 × 7 × 8; sig: 9 × 7; Lam: 8 × 7 × 20 × 20; He: 8 × 7 × 12 × 12; nE = [[14, 12, 11, 10, 9, 5, 0], [17, 15, 14, 13, 12, 5, 0], [14, 12, 11, 10, 9, 5, 0], [8, 5, 5, 5, 5, 5, 0]]; nF = [[10, 9, 8, 7, 6, 5, 0], [12, 11, 10, 10, 8, 5, 0], [10, 9, 8, 7, 6, 5, 0], [8, 5, 5, 5, 5, 5, 0]]; ex: 4 × 7 × 17; rho: 4 × 7 × 17; rC: 4 × 7 × 12 × 17; nT = [[10, 8, 7, 6, 5, 0, 0], [13, 11, 10, 9, 8, 0, 0], [10, 8, 7, 6, 5, 0, 0], [0, 0, 0, 0, 0, 0, 0]]; pb = [[0, 10, 18, 25, 31, 36, 36], [0, 13, 24, 34, 43, 51, 51], [0, 10, 18, 25, 31, 36, 36], [0, 0, 0, 0, 0, 0, 0]]; oi: 4 × 6 × 11 × 12; ma: 4 × 16 × 410; mb: 4 × 16 × 410; nB: 4 × 16; nP = [36, 51, 36, 0]; pl: 4 × 51; pe: 4 × 51; nS = [20, 31, 20, 0]; sl: 4 × 31; sa: 4 × 31; so: 4 × 32; nM = [80, 137, 80, 0]; nO = [235, 292, 235, 183]; ol: 4 × 292; ok: 4 × 292; oa: 4 × 292; sh: 4 × 140; ch: 4 × 140; pos: 4 × 16 × 31 × 31; rT = [2.45, 2.5, 1.95, 0.0]; yc: 4 × 27; yo: 4 × 3001; ym: 4 × 40001; cvec: 8 × 500; Pn: 8 × 6 × 12 × 12; xo: 8 × 16; aE: 8.

The calls to `show` printed:

```text
[-0.5283863295794306466741200 +/- 4.73e-26]
[-8.935863846114628941083107 +/- 4.41e-25]
[-3.845051529235153385143056 +/- 2.71e-25]
[-3.856357412617300753780201 +/- 1.80e-25]
[-8.849205192379330706387535 +/- 3.58e-25]
[-180.7101282403998178286519 +/- 9.09e-24]
[-0.5435198017094656886896878 +/- 7.85e-27]
[-180.3707408941073626064942 +/- 4.92e-23]
[-264.4500289265705824491555 +/- 9.75e-24]
[-264.3788598570488924307517 +/- 2.74e-23]
[-271.6205011629719209718072 +/- 5.51e-24]
[-271.7394234998263660818517 +/- 3.90e-23]
```

## Proof

Comments that start with `-->` or `/->` are Lean's own output: what is new in the first goal and its hypotheses before the next tactic, apart from very long entries. In them, … is a subterm that hasn't changed since that goal or hypothesis was last shown.

```lean
-- Left out here: 1252 repetitive declarations (Config, unit, unitOf, …, cut).
section
noncomputable section
namespace My
open QM Numerics Finset Real
@[fun_prop] lemma meas_cut (R) : Measurable (cut R) := Measurable.ite measurableSet_Iic measurable_const measurable_const
lemma abs_cut (R r) : |cut R r| ≤ 1 := by unfold cut; /-> ⊢ |if r ≤ R then 1 else 0| ≤ 1 -/ split_ifs <;> simp
lemma cut_nn (R r) : 0 ≤ cut R r := by unfold cut; split_ifs <;> simp
@[fun_prop] structure Bd (f : ℝ → ℝ) : Prop where
  m : Measurable f
  b : ∃ g : ℝ → ℝ, Continuous g ∧ ∀ x, |f x| ≤ g x
variable {f g : ℝ → ℝ}
lemma bd_cont (h : Continuous f) : Bd f := ⟨h.measurable, _, h.abs, fun _ => le_rfl⟩
@[fun_prop] lemma bd_id : Bd fun x => x := bd_cont continuous_id
@[fun_prop] lemma bd_const (c) : Bd fun _ => c := bd_cont continuous_const
@[fun_prop] lemma bd_cut (R) : Bd (cut R) := ⟨meas_cut R, _, continuous_const, abs_cut R⟩
@[fun_prop] lemma bd_add (a : Bd f) (b : Bd g) : Bd fun x => f x + g x := by
  obtain ⟨m,F,c,h⟩ := a; obtain ⟨n,G,d,k⟩ := b
  --> m : Measurable f;  F : ℝ → ℝ;  c : Continuous F;  h : ∀ (x : ℝ), |f x| ≤ F x;  n : Measurable g
  --> G : ℝ → ℝ;  d : Continuous G;  k : ∀ (x : ℝ), |g x| ≤ G x
  exact ⟨m.add n, _, c.add d, fun x => (abs_add_le _ _).trans (add_le_add (h x) (k x))⟩
@[fun_prop] lemma bd_mul (a : Bd f) (b : Bd g) : Bd fun x => f x * g x := by
  obtain ⟨m,F,c,h⟩ := a; obtain ⟨n,G,d,k⟩ := b
  --> m : Measurable f;  F : ℝ → ℝ;  c : Continuous F;  h : ∀ (x : ℝ), |f x| ≤ F x;  n : Measurable g
  --> G : ℝ → ℝ;  d : Continuous G;  k : ∀ (x : ℝ), |g x| ≤ G x
  exact ⟨m.mul n, _, c.mul d, fun x => (abs_mul _ _).trans_le (mul_le_mul (h x) (k x) (abs_nonneg _) ((abs_nonneg _).trans (h x)))⟩
@[fun_prop] lemma bd_sub (a : Bd f) (b : Bd g) : Bd fun x => f x - g x := by
  simpa [sub_eq_add_neg] using bd_add a (bd_mul (bd_const (-1)) b)
@[fun_prop] lemma bd_div (a : Bd f) (c) : Bd fun x => f x / c := bd_mul a (bd_const _)
@[fun_prop] lemma bd_pow (a : Bd f) (n : ℕ) : Bd fun x => f x ^ n := by
  induction n <;> simp only [pow_zero, pow_succ]
  --> ⊢ Bd fun x => 1
  · fun_prop
  --> a✝ : Bd fun x => f x ^ n✝  ⊢ Bd fun x => f x ^ n✝ * f x
  · exact bd_mul ‹_› a
@[fun_prop] lemma bd_sum (n) (F : ℕ → ℝ → ℝ) (h : ∀ i, Bd (F i)) : Bd fun x => ∑ i ∈ range n, F i x := by
  induction n <;> simp only [sum_range_zero, sum_range_succ]
  --> ⊢ Bd fun x => 0
  · fun_prop
  --> a✝ : Bd fun x => ∑ i ∈ range n✝, F i x  ⊢ Bd fun x => ∑ i ∈ range n✝, F i x + F n✝ x
  · exact bd_add ‹_› (h _)
lemma Bd.li (a : Bd f) : LocallyIntegrable f := by
  obtain ⟨m,F,c,h⟩ := a
  --> m : Measurable f;  F : ℝ → ℝ;  c : Continuous F;  h : ∀ (x : ℝ), |f x| ≤ F x
  exact c.locallyIntegrable.mono m.aestronglyMeasurable (.of_forall fun x => (h x).trans (le_abs_self _))
lemma Bd.ii (h : Bd f) {a b} : IntervalIntegrable f volume a b := (h.li.integrableOn_isCompact isCompact_uIcc).intervalIntegrable
macro "iint" : tactic => `(tactic| (intros; apply Bd.ii; fun_prop))
lemma osc {R R' : ℝ → ℝ} (d : ∀ x, HasDerivAt R (R' x) x) (c : Continuous R') {a b r : ℝ} (ha : 0 ≤ a) (h1 : a ≤ r) (h2 : r ≤ b) :
    (R r - R b)^2*r*b ≤ (b-a) * ∫ t in a..b, t^2*R' t^2 := by
  have D0 : 0 ≤ ∫ t in a..b, t^2*R' t^2 := intervalIntegral.integral_nonneg (h1.trans h2) fun _ _ => by positivity
  have D1 := mul_nonneg (sub_nonneg.2 (h1.trans h2)) D0
  --> D1 : 0 ≤ (b - a) * ∫ (t : ℝ) in a..b, t ^ 2 * R' t ^ 2
  rcases (ha.trans h1).eq_or_lt with rfl | r0
  --> h1 : a ≤ 0;  h2 : 0 ≤ b  ⊢ (R 0 - R b) ^ 2 * 0 * b ≤ (b - a) * ∫ (t : ℝ) in a..b, t ^ 2 * R' t ^ 2
  · simpa using D1
  --> r0 : 0 < r
  rcases h2.eq_or_lt with rfl | rb
  --> h2 : r ≤ r;  D0 : 0 ≤ ∫ (t : ℝ) in a..r, t ^ 2 * R' t ^ 2
  --> D1 : 0 ≤ (r - a) * ∫ (t : ℝ) in a..r, t ^ 2 * R' t ^ 2
  --> ⊢ (R r - R r) ^ 2 * r * r ≤ (r - a) * ∫ (t : ℝ) in a..r, t ^ 2 * R' t ^ 2
  · simpa using D1
  --> rb : r < b
  have b0 := r0.trans rb
  --> b0 : 0 < b
  have h := sub_pos.2 rb
  --> h : 0 < b - r
  have k (L : ℝ) : (2*L*R b+L^2*b⁻¹)-(2*L*R r+L^2*r⁻¹) ≤ ∫ t in r..b, t^2*R' t^2 := by
    have e (t) (ht : r ≤ t) := ((d t).const_mul (2*L)).fun_add ((hasDerivAt_inv (r0.trans_le ht).ne').const_mul (L^2))
    --> e : ∀ (t : ℝ), r ≤ t → HasDerivAt (fun i => 2 * L * R i + L ^ 2 * i⁻¹) (2 * L * R' t + L ^ 2 * -(t ^ 2)⁻¹) t
    refine intervalIntegral.sub_le_integral_of_hasDeriv_right_of_le h2 (fun t ht => (e t ht.1).continuousAt.continuousWithinAt) (fun t ht => (e t ht.1.le).hasDerivWithinAt) (Continuous.integrableOn_Icc (by fun_prop)) fun t ht => ?_
    --> t : ℝ;  ht : t ∈ Set.Ioo r b  ⊢ 2 * L * R' t + L ^ 2 * -(t ^ 2)⁻¹ ≤ t ^ 2 * R' t ^ 2
    have := r0.trans ht.1
    --> this : 0 < t
    have : t^2*R' t^2-(2*L*R' t+L^2* -(t^2)⁻¹) = (t*R' t-L/t)^2 := by field_simp; /-> ⊢ t ^ 4 * R' t ^ 2 - L * (t ^ 2 * R' t * 2 + -L) = (t ^ 2 * R' t - L) ^ 2 -/ ring
    linarith [sq_nonneg (t*R' t-L/t)]
  have k2 := (k ((R b-R r)*r*b/(b-r))).trans (intervalIntegral.integral_mono_interval h1 h2 le_rfl (.of_forall fun t => by dsimp; positivity) (Continuous.intervalIntegrable (by fun_prop) _ _))
  --> k2 : 2 * ((R b - R r) * r * b / (b - r)) * R b + ((R b - R r) * r * b / (b - r)) ^ 2 * b⁻¹ - (2 * ((R b - R r) * r * b / (b - r)) * R r + ((R b - R r) * r * b / (b - r)) ^ 2 * r⁻¹) ≤ ∫ (x : ℝ) in a..b, x ^ 2 * R' x ^ 2
  refine le_trans (le_of_eq ?_) ((mul_le_mul_of_nonneg_left k2 h.le).trans (by gcongr))
  --> ⊢ (R r - R b) ^ 2 * r * b = (b - r) * (2 * ((R b - R r) * r * b / (b - r)) * R b + ((R b - R r) * r * b / (b - r)) ^ 2 * b⁻¹ - (2 * ((R b - R r) * r * b / (b - r)) * R r + ((R b - R r) * r * b / (b - r)) ^ 2 * r⁻¹))
  field_simp; /-> ⊢ (R r - R b) ^ 2 * (b - r) = (R b - R r) * (R b * (b - r) * 2 + r * (R b - R r) - (R r * (b - r) * 2 + b * (R b - R r))) -/ ring
lemma cell {R R' T : ℝ → ℝ} (d : ∀ x, HasDerivAt R (R' x) x) (c : Continuous R') {a b w v s : ℝ} (ha : 0 ≤ a) (ab : a < b) (hs : 0 < s)
    (hT : Bd T) (hg : Bd g) (hc : 0 ≤ w/2-(|v| *(1+b/(b-a))+s)*(b-a)^2/b)
    (h : ∀ r ∈ Set.Ioo a b, w/2*(r^2*R' r^2)+r*v*R r^2 ≤ T r) :
    (w/2-(|v| *(1+b/(b-a))+s)*(b-a)^2/b)*a*b/(b-a)*(R b-R a)^2+(v-(b-a)/b*|v|)*(b^2-a^2)/2*R b^2-2*R b*(∫ r in a..b, r^2*g r) ≤
      ∫ r in a..b, T r-2*(r^2*(g r*R r))+r^3*g r^2/s := by
  have bR := bd_cont (continuous_iff_continuousAt.2 fun x => (d x).continuousAt)
  --> bR : Bd R
  have bR' := bd_cont c
  --> bR' : Bd R'
  have b0 := ha.trans_lt ab
  --> b0 : 0 < b
  have h0 := sub_pos.2 ab
  --> h0 : 0 < b - a
  have o := fun r => osc d c (b := b) (r := r) ha
  --> o : ∀ (r : ℝ), a ≤ r → r ≤ b → (R r - R b) ^ 2 * r * b ≤ (b - a) * ∫ (t : ℝ) in a..b, t ^ 2 * R' t ^ 2
  set D := ∫ t in a..b, t^2*R' t^2 with hD
  set K := |v| *(1+b/(b-a))+s with hK
  --> ⊢ (w / 2 - K * (b - a) ^ 2 / b) * a * b / (b - a) * (R b - R a) ^ 2 + … - … ≤ …
  have K0 : 0 ≤ K := by positivity
  have e : ∫ r in a..b, (w/2*(r^2*R' r^2)+((v-(b-a)/b*|v|)*R b^2)*r-2*R b*(r^2*g r)-K*((b-a)*D/b)) ≤ ∫ r in a..b, T r-2*(r^2*(g r*R r))+r^3*g r^2/s := by
    refine intervalIntegral.integral_mono_on_of_le_Ioo ab.le (by iint) (by iint) fun r hr => ?_
    --> r : ℝ;  hr : r ∈ Set.Ioo a b
    --> ⊢ w / 2 * (r ^ 2 * R' r ^ 2) + (v - (b - a) / b * |v|) * R b ^ 2 * r - 2 * R b * (r ^ 2 * g r) - K * ((b - a) * D / b) ≤ T r - 2 * (r ^ 2 * (g r * R r)) + r ^ 3 * g r ^ 2 / s
    have r0 := ha.trans_lt hr.1
    --> r0 : 0 < r
    have p1 := mul_le_mul_of_nonneg_left ((le_div_iff₀ b0).2 (o r hr.1.le hr.2.le)) K0
    --> p1 : K * ((R r - R b) ^ 2 * r) ≤ K * ((b - a) * D / b)
    have p2 : 0 ≤ r^3*g r^2/s-2*r^2*g r*(R r-R b)+s*r*(R r-R b)^2 :=
      (by positivity : 0 ≤ r*(r*g r-s*(R r-R b))^2/s).trans_eq (by field_simp; /-> ⊢ (r * g r - s * (R r - R b)) ^ 2 = r * g r * (r * g r - s * (R r - R b) * 2) + s ^ 2 * (R r - R b) ^ 2 -/ ring)
    have y (x t : ℝ) : 0 ≤ (b-a)/b*x^2+2*x*t+b/(b-a)*t^2 :=
      (by positivity : 0 ≤ ((b-a)*x+b*t)^2/(b*(b-a))).trans_eq (by field_simp; /-> x t : ℝ  ⊢ ((b - a) * x + b * t) ^ 2 = (b - a) * x * ((b - a) * x + b * t * 2) + b ^ 2 * t ^ 2 -/ ring)
    have p3 : (v-(b-a)/b*|v|)*R b^2-|v| *(1+b/(b-a))*(R r-R b)^2 ≤ v*R r^2 := by
      have y1 := mul_nonneg (abs_nonneg v) (y (R b) (R r-R b))
      --> y1 : 0 ≤ |v| * ((b - a) / b * R b ^ 2 + 2 * R b * (R r - R b) + b / (b - a) * (R r - R b) ^ 2)
      have y2 := mul_nonneg (abs_nonneg v) (y (-R b) (R r-R b))
      --> y2 : 0 ≤ |v| * ((b - a) / b * (-R b) ^ 2 + 2 * -R b * (R r - R b) + b / (b - a) * (R r - R b) ^ 2)
      have y3 := mul_nonneg (abs_nonneg v) (sq_nonneg (R r-R b))
      --> y3 : 0 ≤ |v| * (R r - R b) ^ 2
      rcases abs_choice v with e | e <;> rw [e] at y1 y2 y3 ⊢ <;> linarith
    rw [hK] at p1 ⊢
    --> p1 : (|v| * (1 + b / (b - a)) + s) * ((R r - R b) ^ 2 * r) ≤ (|v| * (1 + b / (b - a)) + s) * ((b - a) * D / b)
    --> ⊢ … - (|v| * (1 + b / (b - a)) + s) * ((b - a) * D / b) ≤ …
    linarith [h r hr, mul_le_mul_of_nonneg_left p3 r0.le]
  refine le_trans ?_ e
  --> ⊢ … ≤ ∫ (r : ℝ) in a..b, w / 2 * (r ^ 2 * R' r ^ 2) + (v - (b - a) / b * |v|) * R b ^ 2 * r - 2 * R b * (r ^ 2 * g r) - K * ((b - a) * D / b)
  rw [intervalIntegral.integral_sub (by iint) (by iint), intervalIntegral.integral_sub (by iint) (by iint), intervalIntegral.integral_add (by iint) (by iint), intervalIntegral.integral_const]
  --> ⊢ … ≤ (((∫ (x : ℝ) in a..b, w / 2 * (x ^ 2 * R' x ^ 2)) + ∫ (x : ℝ) in a..b, (v - (b - a) / b * |v|) * R b ^ 2 * x) - ∫ (x : ℝ) in a..b, 2 * R b * (x ^ 2 * g x)) - (b - a) • (K * ((b - a) * D / b))
  iterate 3 rw [intervalIntegral.integral_const_mul]
  --> ⊢ … ≤ (((w / 2 * ∫ (x : ℝ) in a..b, x ^ 2 * R' x ^ 2) + (v - (b - a) / b * |v|) * R b ^ 2 * ∫ (x : ℝ) in a..b, x) - 2 * R b * ∫ (x : ℝ) in a..b, x ^ 2 * g x) - (b - a) • (K * ((b - a) * D / b))
  rw [integral_id, ← hD, smul_eq_mul]
  --> ⊢ … ≤ (w / 2 * D + (v - (b - a) / b * |v|) * R b ^ 2 * ((b ^ 2 - a ^ 2) / 2) - …) - (b - a) * (K * ((b - a) * D / b))
  linear_combination mul_le_mul_of_nonneg_left ((div_le_iff₀' h0).2 (o a le_rfl ab.le)) hc
lemma riccati (c u G y z x : ℕ → ℝ) (n : ℕ) (c0 : c 0 = 0) (cn : c (n+1) = 0) (y0 : y 0 = u 0) (z0 : z 0 = G 0)
    (hy : ∀ k, y (k+1) = u (k+1)+y k*(c (k+1)/(y k+c (k+1)))) (hz : ∀ k, z (k+1) = G (k+1)+z k*(c (k+1)*(1/(y k+c (k+1)))))
    (p : ∀ k < n+1, 0 < y k+c (k+1)) :
    0 ≤ ∑ k ∈ range (n+1), (c k*(x (k+1)-x k)^2+u k*x (k+1)^2-2*x (k+1)*G k+1/(y k+c (k+1))*z k^2) := by
  have e (y c z a b : ℝ) (h : 0 < y+c) : 0 ≤ y*a^2-2*a*z+1/(y+c)*z^2+c*(b-a)^2-y*(c/(y+c))*b^2+2*b*(z*(c*(1/(y+c)))) :=
    (by positivity : 0 ≤ ((y+c)*a-c*b-z)^2/(y+c)).trans_eq (by field_simp; ring)
  have k (m) (hm : m ≤ n) : y m*x (m+1)^2-2*x (m+1)*z m+1/(y m+c (m+1))*z m^2 ≤ ∑ k ∈ range (m+1), (c k*(x (k+1)-x k)^2+u k*x (k+1)^2-2*x (k+1)*G k+1/(y k+c (k+1))*z k^2) := by
    induction m with
    --> hm : 0 ≤ n
    --> ⊢ y 0 * x (0 + 1) ^ 2 - 2 * x (0 + 1) * z 0 + 1 / (y 0 + c (0 + 1)) * z 0 ^ 2 ≤ ∑ k ∈ range (0 + 1), …
    | zero => simp [c0,y0,z0]
    | succ m ih =>
      --> ih : m ≤ n → y m * x (m + 1) ^ 2 - 2 * x (m + 1) * z m + 1 / (y m + c (m + 1)) * z m ^ 2 ≤ ∑ k ∈ range (m + 1), (c k * (x (k + 1) - x k) ^ 2 + u k * x (k + 1) ^ 2 - 2 * x (k + 1) * G k + 1 / (y k + c (k + 1)) * z k ^ 2)
      --> hm : m + 1 ≤ n
      --> ⊢ y (m + 1) * x (m + 1 + 1) ^ 2 - 2 * x (m + 1 + 1) * z (m + 1) + 1 / (y (m + 1) + c (m + 1 + 1)) * z (m + 1) ^ 2 ≤ ∑ k ∈ range (m + 1 + 1), …
      rw [sum_range_succ]
      --> ⊢ … ≤ ∑ x_1 ∈ range (m + 1), (c x_1 * (x (x_1 + 1) - x x_1) ^ 2 + u x_1 * x (x_1 + 1) ^ 2 - 2 * x (x_1 + 1) * G x_1 + 1 / (y x_1 + c (x_1 + 1)) * z x_1 ^ 2) + (c (m + 1) * (x (m + 1 + 1) - x (m + 1)) ^ 2 + u (m + 1) * x (m + 1 + 1) ^ 2 - 2 * x (m + 1 + 1) * G (m + 1) + 1 / (y (m + 1) + c (m + 1 + 1)) * z (m + 1) ^ 2)
      linear_combination ih (by omega) + e _ _ (z m) (x (m+1)) (x (m+1+1)) (p m (by omega)) + x (m+1+1)^2*hy m-2*x (m+1+1)*hz m
  refine le_trans ?_ (k n le_rfl)
  --> ⊢ 0 ≤ y n * x (n + 1) ^ 2 - 2 * x (n + 1) * z n + 1 / (y n + c (n + 1)) * z n ^ 2
  simpa [cn] using e _ _ (z n) (x (n+1)) 0 (p n (by omega))
lemma cutIoi {R} (hR : 0 ≤ R) (h : ∀ r, R < r → f r = 0) : ∫ r in Set.Ioi 0, f r = ∫ r in 0..R, f r := by
  rw [intervalIntegral.integral_of_le hR]
  exact setIntegral_eq_of_subset_of_forall_diff_eq_zero measurableSet_Ioi Set.Ioc_subset_Ioi_self fun r hr => h r (by grind)
lemma cutInt {a b R} (h : a ≤ b) : ∫ r in a..b, cut R r*f r = ∫ r in min a R..min b R, f r := by
  have : Set.Ioc (min a R) (min b R) = Set.Ioc a b ∩ Set.Iic R := by ext; /-> ⊢ x✝ ∈ Set.Ioc (min a R) (min b R) ↔ x✝ ∈ Set.Ioc a b ∩ Set.Iic R -/ grind
  rw [intervalIntegral.integral_of_le h, intervalIntegral.integral_of_le (by gcongr), this, ← setIntegral_indicator measurableSet_Iic]
  --> ⊢ ∫ (x : ℝ) in Set.Ioc a b, cut R x * f x ∂volume = ∫ (x : ℝ) in Set.Ioc a b, (Set.Iic R).indicator f x ∂volume
  simp [cut, Set.indicator]
lemma erf_mono {a b : ℝ} (ha : 0 ≤ a) (h : a ≤ b) : erf a ≤ erf b :=
  mul_le_mul_of_nonneg_left (intervalIntegral.integral_mono_interval le_rfl ha h (.of_forall fun t => (exp_pos _).le) (Continuous.intervalIntegrable (by fun_prop) _ _)) (by positivity)
macro "sc" : tactic => `(tactic| refine Finset.sum_congr rfl fun _ _ => ?_)
macro "sring" : tactic => `(tactic| ((repeat' with_reducible sc) <;> ring))
end My
end
end

-- Module Geo
section

end

-- Module Rad
def Rad.Facts : Prop :=
  (∀ «z» : ℕ, «z» < (4 : ℕ) → (((0 : ℝ) < (Numerics.«rR» «z»)) ∧ ((∀ «l» : ℕ, «l» < (7 : ℕ) → (∀ «e» : ℕ, «e» < (Numerics.«nE» «z» «l») → (((0 : ℝ) < (Numerics.«ex» «z» «l» «e»)) ∧ (((0 : ℝ) ≤ (Numerics.«rho» «z» «l» «e»)) ∧ ((Numerics.«rho» «z» «l» «e») ≤ (Numerics.«rR» … (the rest restates the numerics in Lean)
section

end

-- Module RadP
section
noncomputable section
namespace My
open QM Numerics Finset Real
set_option maxHeartbeats 1000000
lemma gm_eq {a : ℝ} (ha : 0 < a) (R : ℝ) (n : ℕ) : ∫ r in 0..R, r^n*exp (-a*r^2) = gm n a R := by
  have k (n : ℕ) : n*(∫ r in 0..R, r^(n-1)*exp (-a*r^2))-2*a*(∫ r in 0..R, r^(n+1)*exp (-a*r^2)) = R^n*exp (-a*R^2)-0^n*exp (-a*0^2) := by
    rw [← intervalIntegral.integral_const_mul, ← intervalIntegral.integral_const_mul, ← intervalIntegral.integral_sub]
    --> ⊢ ∫ (x : ℝ) in 0..R, ↑n * (x ^ (n - 1) * rexp (-a * x ^ 2)) - 2 * a * (x ^ (n + 1) * rexp (-a * x ^ 2)) = …
    apply intervalIntegral.integral_eq_sub_of_hasDerivAt (f := fun r => r^n*exp (-a*r^2))
    --> ⊢ ∀ x ∈ Set.uIcc 0 R, HasDerivAt (fun r => r ^ n * rexp (-a * r ^ 2)) (… - …) x
    · intro r _
      --> r : ℝ;  a✝ : r ∈ Set.uIcc 0 R
      --> ⊢ HasDerivAt … (↑n * (r ^ (n - 1) * rexp (-a * r ^ 2)) - 2 * a * (r ^ (n + 1) * rexp (-a * r ^ 2))) r
      exact ((hasDerivAt_pow n r).fun_mul ((hasDerivAt_pow 2 r).const_mul (-a)).exp).congr_deriv (by simp; /-> ⊢ ↑n * r ^ (n - 1) * rexp (-(a * r ^ 2)) + -(r ^ n * (rexp (-(a * r ^ 2)) * (a * (2 * r)))) = ↑n * (r ^ (n - 1) * rexp (-(a * r ^ 2))) - 2 * a * (r ^ (n + 1) * rexp (-(a * r ^ 2))) -/ ring)
    --> ⊢ IntervalIntegrable (fun y => ↑n * (y ^ (n - 1) * rexp (-a * y ^ 2)) - 2 * a * (y ^ (n + 1) * rexp (-a * y ^ 2))) volume 0 R
    all_goals exact Continuous.intervalIntegrable (by fun_prop) _ _
  unfold gm
  --> ⊢ ∫ (r : ℝ) in 0..R, r ^ n * rexp (-a * r ^ 2) = gmr n a R (rexp (-a * R ^ 2))
  induction n using Nat.twoStepInduction with
  | zero =>
    --> ⊢ ∫ (r : ℝ) in 0..R, r ^ 0 * rexp (-a * r ^ 2) = gmr 0 a R (rexp (-a * R ^ 2))
    have s := sqrt_pos.2 ha
    --> s : 0 < √a
    have := intervalIntegral.integral_comp_mul_left (a := 0) (b := R) (fun t => exp (-t^2)) s.ne'
    --> this : ∫ (x : ℝ) in 0..R, rexp (-(√a * x) ^ 2) = (√a)⁻¹ • ∫ (x : ℝ) in √a * 0..√a * R, rexp (-x ^ 2)
    simp [mul_pow, sq_sqrt ha.le] at this
    --> this : ∫ (x : ℝ) in 0..R, rexp (-(a * x ^ 2)) = (√a)⁻¹ * ∫ (x : ℝ) in 0..√a * R, rexp (-x ^ 2)
    rw [gmr]; simp [this, erf]; field_simp
  --> ⊢ ∫ (r : ℝ) in 0..R, r ^ 1 * rexp (-a * r ^ 2) = gmr 1 a R (rexp (-a * R ^ 2))
  | one => rw [gmr]; have := k 0; simp at this ⊢; rw [eq_div_iff (by positivity)]; /-> this : -(2 * a * ∫ (r : ℝ) in 0..R, r * rexp (-(a * r ^ 2))) = rexp (-(a * R ^ 2)) - 1  ⊢ (∫ (r : ℝ) in 0..R, r * rexp (-(a * r ^ 2))) * (2 * a) = 1 - rexp (-(a * R ^ 2)) -/ linarith
  | more n ih _ =>
    --> ih : ∫ (r : ℝ) in 0..R, r ^ n * rexp (-a * r ^ 2) = gmr n a R (rexp (-a * R ^ 2))
    --> a✝ : ∫ (r : ℝ) in 0..R, r ^ (n + 1) * rexp (-a * r ^ 2) = gmr (n + 1) a R (rexp (-a * R ^ 2))
    --> ⊢ ∫ (r : ℝ) in 0..R, r ^ (n + 2) * rexp (-a * r ^ 2) = gmr (n + 2) a R (rexp (-a * R ^ 2))
    rw [gmr, if_neg (by omega), if_neg (by omega), Nat.add_sub_cancel, ← ih, eq_div_iff (by positivity)]
    --> ⊢ (∫ (r : ℝ) in 0..R, r ^ (n + 2) * rexp (-a * r ^ 2)) * (2 * a) = ((↑(n + 2) - 1) * ∫ (r : ℝ) in 0..R, r ^ n * rexp (-a * r ^ 2)) - R ^ (n + 2 - 1) * rexp (-a * R ^ 2)
    have := k (n+1); simp at this ⊢; /-> this : ((↑n + 1) * ∫ (r : ℝ) in 0..R, r ^ n * rexp (-(a * r ^ 2))) - 2 * a * ∫ (r : ℝ) in 0..R, r ^ (n + 1 + 1) * rexp (-(a * r ^ 2)) = R ^ (n + 1) * rexp (-(a * R ^ 2))  ⊢ (∫ (r : ℝ) in 0..R, r ^ (n + 2) * rexp (-(a * r ^ 2))) * (2 * a) = ((↑n + 2 - 1) * ∫ (r : ℝ) in 0..R, r ^ n * rexp (-(a * r ^ 2))) - R ^ (n + 1) * rexp (-(a * R ^ 2)) -/ linarith
lemma gm_cut {α a b : ℝ} (ha : 0 < α) (h : a ≤ b) (R n) : ∫ r in a..b, cut R r*(r^n*exp (-α*r^2)) = gm n α (min b R)-gm n α (min a R) := by
  rw [cutInt h, ← gm_eq ha, ← gm_eq ha, intervalIntegral.integral_interval_sub_left] <;> exact Continuous.intervalIntegrable (by fun_prop) _ _
@[fun_prop] lemma bd_exp {f} (a : Bd f) : Bd fun x => exp (f x) := by
  obtain ⟨m,F,c,h⟩ := a
  --> m : Measurable f;  F : ℝ → ℝ;  c : Continuous F;  h : ∀ (x : ℝ), |f x| ≤ F x
  exact ⟨m.exp, _, c.rexp, fun x => by simpa using (le_abs_self _).trans (h x)⟩
def rf (z l a : ℕ) (r : ℝ) := ∑ e ∈ range (nE z l), rC z l a e*(cut (rho z l e) r*exp (-ex z l e*r^2))
@[fun_prop] lemma bd_rf (z l a) : Bd (rf z l a) := by unfold rf; /-> ⊢ Bd fun r => ∑ e ∈ range (nE z l), rC z l a e * (cut (rho z l e) r * rexp (-ex z l e * r ^ 2)) -/ fun_prop
def WW (i : ℕ) (r : ℝ) := cut (rR (i%4)) r*wt i (min 1400 ⌊100*r^2⌋₊)
def JJ (i : ℕ) (r : ℝ) := ∑ k ∈ range 5, refq i k*softCoulomb (refa k) r
def VV (i : ℕ) (r : ℝ) := cut (rR (i%4)) r*(-nZ (i%4)/r+JJ i r+shift i)
@[fun_prop] lemma meas_WW (i) : Measurable (WW i) :=
  (meas_cut _).mul ((measurable_from_nat (f := fun n => wt i (min 1400 n))).comp (Nat.measurable_floor.comp (by fun_prop)))
@[fun_prop] lemma bd_JJ (i) : Bd (JJ i) := bd_cont (by unfold JJ; /-> ⊢ Continuous fun r => ∑ k ∈ range 5, refq i k * softCoulomb (refa k) r -/ fun_prop)
lemma bd_VV (i) : Bd fun r => r^2*VV i r := by
  have this (r : ℝ) : r^2*VV i r = cut (rR (i%4)) r*(-nZ (i%4)*r+r^2*(JJ i r+shift i)) := by
    by_cases h : r = 0
    --> h : r = 0
    · simp [h]
    --> h : ¬r = 0
    · unfold VV; field_simp; /-> ⊢ cut (rR (i % 4)) r * (-nZ (i % 4) + r * JJ i r + r * shift i) = cut (rR (i % 4)) r * (-nZ (i % 4) + r * (JJ i r + shift i)) -/ ring
  simp only [this]; /-> ⊢ Bd fun r => cut (rR (i % 4)) r * (-nZ (i % 4) * r + r ^ 2 * (JJ i r + shift i)) -/ fun_prop
variable (H : Rad.Facts) {i l z : ℕ}
include H
lemma wt_anti (hi : i < 8) {a b} (h : a ≤ b) (hb : b ≤ 1400) : wt i b ≤ wt i a := by
  induction b, h using Nat.le_induction with
  --> hb : a ≤ 1400  ⊢ wt i a ≤ wt i a
  | base => rfl
  --> n : ℕ;  hmn✝ : a ≤ n;  ih : n ≤ 1400 → wt i n ≤ wt i a;  hb : n + 1 ≤ 1400  ⊢ wt i (n + 1) ≤ wt i a
  | succ n _ ih => exact ((H.2.1 i hi).2.2 n hb).trans (ih (by omega))
lemma wt_nn (hi : i < 8) (n) : 0 ≤ wt i (min 1400 n) := (H.2.1 i hi).2.1.ge.trans (wt_anti H hi (min_le_left _ _) le_rfl)
lemma abs_WW (hi : i < 8) (r) : |WW i r| ≤ wt i 0 := by
  rw [WW, abs_mul, abs_of_nonneg (wt_nn H hi _)]
  --> ⊢ |cut (rR (i % 4)) r| * wt i (min 1400 ⌊100 * r ^ 2⌋₊) ≤ wt i 0
  exact (mul_le_of_le_one_left (wt_nn H hi _) (abs_cut _ _)).trans (wt_anti H hi (Nat.zero_le _) (min_le_left _ _))
lemma bd_WW (hi : i < 8) : Bd (WW i) := ⟨meas_WW i, _, continuous_const, abs_WW H hi⟩
lemma rf_zero (hz : z < 4) (hl : l < 7) {r} (h : rR z < r) (a) : rf z l a r = 0 :=
  sum_eq_zero fun e he => by simp [cut, (((H.1 z hz).2.1 l hl e (mem_range.1 he)).2.2.trans_lt h).not_ge]
lemma rS_eq (hz : z < 4) (hl : l < 7) (k a b) : ∫ r in 0..rR z, r^(2*l+2+k)*(rf z l a r*rf z l b r) = rS z l k a b := by
  simp only [rf, sum_mul_sum]; simp only [mul_sum]
  --> ⊢ ∫ (r : ℝ) in 0..rR z, ∑ x ∈ range (nE z l), ∑ i ∈ range (nE z l), r ^ (2 * l + 2 + k) * (rC z l a x * (cut (rho z l x) r * rexp (-ex z l x * r ^ 2)) * (rC z l b i * (cut (rho z l i) r * rexp (-ex z l i * r ^ 2)))) = rS z l k a b
  rw [intervalIntegral.integral_finsetSum (by iint)]; refine sum_congr rfl fun e he => ?_
  --> e : ℕ;  he : e ∈ range (nE z l)
  --> ⊢ ∫ (x : ℝ) in 0..rR z, ∑ i ∈ range (nE z l), x ^ (2 * l + 2 + k) * (rC z l a e * (cut (rho z l e) x * rexp (-ex z l e * x ^ 2)) * (rC z l b i * (cut (rho z l i) x * rexp (-ex z l i * x ^ 2)))) = ∑ f ∈ range (nE z l), rC z l a e * rC z l b f * gm (2 * l + 2 + k) (ex z l e + ex z l f) (min (rho z l e) (rho z l f))
  rw [intervalIntegral.integral_finsetSum (by iint)]; refine sum_congr rfl fun f hf => ?_
  --> f : ℕ;  hf : f ∈ range (nE z l)
  --> ⊢ ∫ (x : ℝ) in 0..rR z, x ^ (2 * l + 2 + k) * (… * (rC z l b f * (cut (rho z l f) x * rexp (-ex z l f * x ^ 2)))) = …
  obtain ⟨e1,e2,e3⟩ := (H.1 z hz).2.1 l hl e (mem_range.1 he)
  --> e1 : 0 < ex z l e;  e2 : 0 ≤ rho z l e;  e3 : rho z l e ≤ rR z
  obtain ⟨f1,f2,f3⟩ := (H.1 z hz).2.1 l hl f (mem_range.1 hf)
  --> f1 : 0 < ex z l f;  f2 : 0 ≤ rho z l f;  f3 : rho z l f ≤ rR z
  have := fun F => cutInt (f := F) (R := min (rho z l e) (rho z l f)) (H.1 z hz).1.le
  --> this : ∀ (F : ℝ → ℝ), ∫ (r : ℝ) in 0..rR z, cut (min (rho z l e) (rho z l f)) r * F r = ∫ (r : ℝ) in min 0 (min (rho z l e) (rho z l f))..min (rR z) (min (rho z l e) (rho z l f)), F r
  rw [min_eq_left (le_min e2 f2), min_eq_right (min_le_of_left_le e3)] at this
  --> this : ∀ (F : ℝ → ℝ), … = ∫ (r : ℝ) in 0..min (rho z l e) (rho z l f), F r
  rw [← gm_eq (add_pos e1 f1), ← this, ← intervalIntegral.integral_const_mul]
  --> ⊢ … = ∫ (x : ℝ) in 0..rR z, rC z l a e * rC z l b f * (cut (min (rho z l e) (rho z l f)) x * (x ^ (2 * l + 2 + k) * rexp (-(ex z l e + ex z l f) * x ^ 2)))
  congr 1; ext r
  --> r : ℝ
  --> ⊢ r ^ (2 * l + 2 + k) * (rC z l a e * (cut (rho z l e) r * rexp (-ex z l e * r ^ 2)) * (rC z l b f * (cut (rho z l f) r * rexp (-ex z l f * r ^ 2)))) = rC z l a e * rC z l b f * (cut (min (rho z l e) (rho z l f)) r * (r ^ (2 * l + 2 + k) * rexp (-(ex z l e + ex z l f) * r ^ 2)))
  by_cases a : r ≤ rho z l e <;> by_cases b : r ≤ rho z l f <;> simp [cut,a,b,add_mul,exp_add]
  --> a : r ≤ rho z l e;  b : r ≤ rho z l f
  --> ⊢ r ^ (2 * l + 2 + k) * (rC z l a✝ e * rexp (-(ex z l e * r ^ 2)) * (rC z l b✝ f * rexp (-(ex z l f * r ^ 2)))) = rC z l a✝ e * rC z l b✝ f * (r ^ (2 * l + 2 + k) * (rexp (-(ex z l f * r ^ 2)) * rexp (-(ex z l e * r ^ 2))))
  ring
lemma low_point (hi : i < 8) {a b r : ℝ} {n : ℕ} (ha : 0 ≤ a) (hr : r ∈ Set.Ioo a b) (hb : b ≤ rR (i%4)) (hn : n ≤ 1400) (h : 100*b^2 < n+1) (x y : ℝ) :
    wt i n/2*(r^2*y^2)+r*cv i l a b (wt i n)*x^2 ≤ WW i r*((r^2*y^2+l*(l+1)*x^2)/2)+r^2*VV i r*x^2 := by
  have r0 := ha.trans_lt hr.1
  --> r0 : 0 < r
  have b0 := r0.trans hr.2
  --> b0 : 0 < b
  have c : cut (rR (i%4)) r = 1 := if_pos (hr.2.le.trans hb)
  have w0 : 0 ≤ wt i n := by simpa [hn] using wt_nn H hi n
  have w : wt i n ≤ WW i r := by
    rw [WW,c,one_mul]
    --> ⊢ wt i n ≤ wt i (min 1400 ⌊100 * r ^ 2⌋₊)
    refine wt_anti H hi (min_le_of_right_le (Nat.le_of_lt_succ ((Nat.floor_lt (by positivity)).2 ?_))) hn
    --> ⊢ 100 * r ^ 2 < ↑n.succ
    push_cast; /-> ⊢ 100 * r ^ 2 < ↑n + 1 -/ nlinarith [hr.2]
  have j : ∑ k ∈ range 5, min (refq i k*erf (refa k*a)) (refq i k*erf (refa k*b)) ≤ JJ i r*r := by
    rw [JJ,sum_mul]; refine sum_le_sum fun k _ => ?_
    --> k : ℕ;  x✝ : k ∈ range 5
    --> ⊢ min (refq i k * erf (refa k * a)) (refq i k * erf (refa k * b)) ≤ refq i k * softCoulomb (refa k) r * r
    have p : 0 ≤ refa k := by unfold refa; /-> ⊢ 0 ≤ 1 / √(1 / (2 * 0.78 ^ 2) + refv k) -/ positivity
    rw [softCoulomb_eq_erf _ r0.ne', mul_assoc, div_mul_cancel₀ _ r0.ne']
    --> ⊢ min (refq i k * erf (refa k * a)) (refq i k * erf (refa k * b)) ≤ refq i k * erf (refa k * r)
    rcases le_total 0 (refq i k) with q | q
    --> q : 0 ≤ refq i k
    · exact min_le_of_left_le (mul_le_mul_of_nonneg_left (erf_mono (by positivity) (by nlinarith [hr.1])) q)
    --> q : refq i k ≤ 0
    · exact min_le_of_right_le (mul_le_mul_of_nonpos_left (erf_mono (by positivity) (by nlinarith [hr.2])) q)
  have v : cv i l a b (wt i n) ≤ -nZ (i%4)+JJ i r*r+shift i*r+WW i r*l*(l+1)/2/r := by
    refine min_le_of_right_le ?_
    --> ⊢ -nZ (i % 4) + ∑ k ∈ range 5, min (refq i k * erf (refa k * a)) (refq i k * erf (refa k * b)) + shift i * a + wt i n * ↑l * (↑l + 1) / 2 / b ≤ …
    have := (H.2.1 i hi).1
    --> this : 0 ≤ shift i
    have := w0.trans w
    --> this : 0 ≤ WW i r
    gcongr
    --> ⊢ a ≤ r
    exacts [hr.1.le, hr.2.le]
  grw [v,w]
  --> ⊢ WW i r / 2 * (r ^ 2 * y ^ 2) + r * (-nZ (i % 4) + JJ i r * r + shift i * r + WW i r * ↑l * (↑l + 1) / 2 / r) * x ^ 2 ≤ …
  apply le_of_eq; rw [VV,c]; field_simp; /-> ⊢ WW i r * r ^ 2 * y ^ 2 + (2 * r * (-nZ (i % 4) + r * JJ i r + r * shift i) + WW i r * ↑l * (↑l + 1)) * x ^ 2 = WW i r * … + 2 * r * (-nZ (i % 4) + r * JJ i r + r * shift i) * x ^ 2 -/ ring
lemma rad_dual (hi : i < 8) (hl : l < 7) {R : ℝ → ℝ} (hR : Test R) (t : ℕ → ℝ) :
    2*(∑ a ∈ range 8, t a*R (nod i l (pin i l a+1))+∑ a ∈ range (nF (i%4) l), t (8+a)*∫ r in Set.Ioi 0, r^2*(r^l*rf (i%4) l a r*R r))
      - quad (8+nF (i%4) l) (rG i l) t ≤ radialEnergy (WW i) (VV i) l R+30*∑ a ∈ range 8, R (nod i l (pin i l a+1))^2 := by
  have hz : i%4 < 4 := by omega
  obtain ⟨N0,s0,c0,cN,hp⟩ := H.2.2.1 i hi l hl
  --> N0 : 0 < nN i l;  s0 : 0 < sig i l;  c0 : kc (jst i l) = 0;  cN : kc (jst i l + nN i l) = 0
  --> hp : ∀ a < 8, pin i l a < nN i l
  have hk := H.2.2.2.1 i hi l hl
  --> hk : ∀ k < nN i l, ki (jst i l + k) = i ∧ kl (jst i l + k) = l ∧ 0 ≤ kq (jst i l + k) ∧ 0 < kd (jst i l + k) ∧ wix i l k ≤ 1400 ∧ 100 * nod i l (k + 1) ^ 2 < ↑(wix i l k) + 1
  have R0 := (H.1 _ hz).1
  --> R0 : 0 < rR (i % 4)
  have cR' : Continuous (deriv R) := hR.smooth.continuous_deriv (by simp)
  have b1 := bd_cont cR'
  --> b1 : Bd (deriv R)
  have b2 := bd_cont hR.smooth.continuous
  --> b2 : Bd R
  have b3 := bd_WW H hi
  --> b3 : Bd (WW i)
  let m := nF (i%4) l
  let T := fun r => WW i r*((r^2*deriv R r^2+l*(l+1)*R r^2)/2)+r^2*VV i r*R r^2
  have bT : Bd T := bd_add (by fun_prop) (bd_mul (bd_VV i) (by fun_prop))
  let g := fun r => ∑ a ∈ range m, t (8+a)*(r^l*rf (i%4) l a r)
  have bg : Bd g := by unfold g; /-> ⊢ Bd fun r => ∑ a ∈ range m, t (8 + a) * (r ^ l * rf (i % 4) l a r) -/ fun_prop
  have ric := riccati (fun k => kc (jst i l+k)) (fun k => ku (jst i l+k)) (fun k => ∑ a ∈ range (8+m), t a*kg (jst i l+k) a) (fun k => ky (jst i l+k))
    (fun k => ∑ a ∈ range (8+m), t a*kz (jst i l+k) a) (fun k => R (nod i l k)) (nN i l-1) c0 (by rwa [Nat.sub_add_cancel N0])
    (by rw [ky]; simp [c0]) (by sc; rw [kz]; simp [c0]) (fun k => by rw [ky]; /-> k : ℕ  ⊢ (if jst i l + (k + 1) = 0 then ku (jst i l + (k + 1)) else ku (jst i l + (k + 1)) + ky (jst i l + (k + 1) - 1) * (kc (jst i l + (k + 1)) / (ky (jst i l + (k + 1) - 1) + kc (jst i l + (k + 1))))) = ku (jst i l + (k + 1)) + ky (jst i l + k) * (kc (jst i l + (k + 1)) / (ky (jst i l + k) + kc (jst i l + (k + 1)))) -/ simp)
    (fun k => by rw [sum_mul, ← sum_add_distrib]; sc; rw [kz]; simp [kd,add_assoc]; /-> k : ℕ;  x✝ : x✝¹ ∈ range (8 + m)  ⊢ t x✝¹ * (kg (jst i l + (k + 1)) x✝¹ + kz (jst i l + k) x✝¹ * (kc (jst i l + (k + 1)) * (ky (jst i l + k) + kc (jst i l + (k + 1)))⁻¹)) = t x✝¹ * kg (jst i l + (k + 1)) x✝¹ + t x✝¹ * kz (jst i l + k) x✝¹ * (kc (jst i l + (k + 1)) * (ky (jst i l + k) + kc (jst i l + (k + 1)))⁻¹) -/ ring)
    (fun k h => one_div_pos.1 (hk k (by omega)).2.2.2.1)
  --> ric : 0 ≤ ∑ k ∈ range (nN i l - 1 + 1), (kc (jst i l + k) * (R (nod i l (k + 1)) - R (nod i l k)) ^ 2 + ku (jst i l + k) * R (nod i l (k + 1)) ^ 2 - 2 * R (nod i l (k + 1)) * ∑ a ∈ range (8 + m), t a * kg (jst i l + k) a + 1 / (ky (jst i l + k) + kc (jst i l + (k + 1))) * (∑ a ∈ range (8 + m), t a * kz (jst i l + k) a) ^ 2)
  rw [Nat.sub_add_cancel N0] at ric
  --> ric : 0 ≤ ∑ k ∈ range (nN i l), …
  have nN' : nod i l (nN i l) = rR (i%4) := by simp [nod,N0.ne']
  have step := ric.trans (sum_le_sum (g := fun k => (∫ r in nod i l k..nod i l (k+1), T r-2*(r^2*(g r*R r))+r^3*g r^2/sig i l)
    + ∑ a ∈ range 8, (if k = pin i l a then 30*R (nod i l (k+1))^2-2*(t a*R (nod i l (k+1))) else 0)
    + kd (jst i l+k)*(∑ a ∈ range (8+m), t a*kz (jst i l+k) a)^2) fun k h => by
    --> k : ℕ;  h : k ∈ range (nN i l)  ⊢ (long)
    have h := mem_range.1 h
    --> h : k < nN i l  ⊢ (long)
    obtain ⟨e1,e2,q,-,w1,w2⟩ := hk k h
    --> e1 : ki (jst i l + k) = i;  e2 : kl (jst i l + k) = l;  q : 0 ≤ kq (jst i l + k)
    --> w1 : wix i l k ≤ 1400;  w2 : 100 * nod i l (k + 1) ^ 2 < ↑(wix i l k) + 1  ⊢ (long)
    have e3 : kk (jst i l+k) = k := by simp [kk,e1,e2]
    have a0 : 0 ≤ nod i l k := by unfold nod; /-> ⊢ 0 ≤ rR (i % 4) * (↑k / ↑(nN i l)) ^ 2 -/ positivity
    have ab : nod i l k < nod i l (k+1) := by unfold nod; gcongr; /-> ⊢ k < k + 1 -/ omega
    have bR : nod i l (k+1) ≤ rR (i%4) := by rw [← nN']; unfold nod; gcongr; /-> ⊢ k + 1 ≤ nN i l -/ omega
    simp only [kq,kv,kw,ka,kb,e1,e2,e3,cc] at q
    --> q : 0 ≤ wt i (wix i l k) / 2 - (|cv i l (nod i l k) (nod i l (k + 1)) (wt i (wix i l k))| * (1 + nod i l (k + 1) / (nod i l (k + 1) - nod i l k)) + sig i l) * (nod i l (k + 1) - nod i l k) ^ 2 / nod i l (k + 1)
    --> ⊢ (long)
    have C := cell (T := T) (fun x => (hR.smooth.differentiable (by simp) x).hasDerivAt) cR' a0 ab s0 bT bg q fun r hr => low_point H hi a0 hr bR w1 w2 _ _
    have G : ∑ a ∈ range m, t (8+a)*kg (jst i l+k) (8+a) = ∫ r in nod i l k..nod i l (k+1), r^2*g r := by
      simp only [g,rf,mul_sum]
      --> ⊢ … = ∫ (r : ℝ) in nod i l k..nod i l (k + 1), ∑ x ∈ range m, ∑ i_1 ∈ range (nE (i % 4) l), r ^ 2 * (t (8 + x) * (r ^ l * (rC (i % 4) l x i_1 * (cut (rho (i % 4) l i_1) r * rexp (-ex (i % 4) l i_1 * r ^ 2)))))
      rw [intervalIntegral.integral_finsetSum (by iint)]; sc
      --> x✝ : x✝¹ ∈ range m
      --> ⊢ t (8 + x✝¹) * kg (jst i l + k) (8 + x✝¹) = ∫ (x : ℝ) in nod i l k..nod i l (k + 1), ∑ i_1 ∈ range (nE (i % 4) l), x ^ 2 * (t (8 + x✝¹) * (x ^ l * (rC (i % 4) l x✝¹ i_1 * (cut (rho (i % 4) l i_1) x * rexp (-ex (i % 4) l i_1 * x ^ 2)))))
      rw [intervalIntegral.integral_finsetSum (by iint), kg, if_neg (by omega),e1,e2,mul_sum]
      --> ⊢ ∑ i_1 ∈ range (nE (i % 4) l), t (8 + x✝¹) * (rC (i % 4) l (8 + x✝¹ - 8) i_1 * km (jst i l + k) i_1) = ∑ i_1 ∈ range (nE (i % 4) l), ∫ (x : ℝ) in nod i l k..nod i l (k + 1), …
      refine sum_congr rfl fun e he => ?_
      --> e : ℕ;  he : e ∈ range (nE (i % 4) l)
      --> ⊢ t (8 + x✝¹) * (rC (i % 4) l (8 + x✝¹ - 8) e * km (jst i l + k) e) = ∫ (x : ℝ) in nod i l k..nod i l (k + 1), x ^ 2 * (t (8 + x✝¹) * (x ^ l * (rC (i % 4) l x✝¹ e * (cut (rho (i % 4) l e) x * rexp (-ex (i % 4) l e * x ^ 2)))))
      have he := mem_range.1 he
      --> he : e < nE (i % 4) l
      simp only [km,ka,kb,e1,e2,e3,if_pos he,Nat.add_sub_cancel_left, ← gm_cut ((H.1 _ hz).2.1 l hl e he).1 ab.le, ← intervalIntegral.integral_const_mul]
      --> ⊢ ∫ (x : ℝ) in nod i l k..nod i l (k + 1), t (8 + x✝¹) * (rC (i % 4) l x✝¹ e * (cut (rho (i % 4) l e) x * (x ^ (l + 2) * rexp (-ex (i % 4) l e * x ^ 2)))) = …
      congr 1; ext r; /-> r : ℝ  ⊢ t (8 + x✝¹) * (rC (i % 4) l x✝¹ e * (cut (rho (i % 4) l e) r * (r ^ (l + 2) * rexp (-ex (i % 4) l e * r ^ 2)))) = r ^ 2 * (t (8 + x✝¹) * (r ^ l * (rC (i % 4) l x✝¹ e * (cut (rho (i % 4) l e) r * rexp (-ex (i % 4) l e * r ^ 2))))) -/ ring
    have P : ∑ a ∈ range 8, (if k = pin i l a then 30*R (nod i l (k+1))^2-2*(t a*R (nod i l (k+1))) else 0) =
        (∑ a ∈ range 8, if k = pin i l a then (30:ℝ) else 0)*R (nod i l (k+1))^2-2*R (nod i l (k+1))*∑ a ∈ range 8, t a*kg (jst i l+k) a := by
      rw [sum_mul,mul_sum,← sum_sub_distrib]; refine sum_congr rfl fun a ha => ?_
      --> a : ℕ;  ha : a ∈ range 8
      --> ⊢ (if k = pin i l a then … else 0) = (if k = pin i l a then 30 else 0) * R (nod i l (k + 1)) ^ 2 - 2 * R (nod i l (k + 1)) * (t a * kg (jst i l + k) a)
      rw [kg,if_pos (mem_range.1 ha),e1,e2,e3]; /-> ⊢ … = … - 2 * R (nod i l (k + 1)) * (t a * if k = pin i l a then 1 else 0) -/ split_ifs <;> ring
    refine add_le_add ?_ le_rfl
    --> ⊢ kc (jst i l + k) * (R (nod i l (k + 1)) - R (nod i l k)) ^ 2 + ku (jst i l + k) * R (nod i l (k + 1)) ^ 2 - 2 * R (nod i l (k + 1)) * ∑ a ∈ range (8 + m), t a * kg (jst i l + k) a ≤ (∫ (r : ℝ) in nod i l k..nod i l (k + 1), T r - 2 * (r ^ 2 * (g r * R r)) + r ^ 3 * g r ^ 2 / sig i l) + ∑ a ∈ range 8, if k = pin i l a then 30 * R (nod i l (k + 1)) ^ 2 - 2 * (t a * R (nod i l (k + 1))) else 0
    rw [sum_range_add,G,P]
    --> ⊢ … - 2 * R (nod i l (k + 1)) * (∑ x ∈ range 8, t x * kg (jst i l + k) x + ∫ (r : ℝ) in nod i l k..nod i l (k + 1), r ^ 2 * g r) ≤ … + ((∑ a ∈ range 8, if k = pin i l a then 30 else 0) * R (nod i l (k + 1)) ^ 2 - 2 * R (nod i l (k + 1)) * ∑ a ∈ range 8, t a * kg (jst i l + k) a)
    simp only [kc,ku,cu,kq,kv,kw,ka,kb,e1,e2,e3,cc]
    linarith)
  --> step : 0 ≤ ∑ i_1 ∈ range (nN i l), (((∫ (r : ℝ) in nod i l i_1..nod i l (i_1 + 1), T r - 2 * (r ^ 2 * (g r * R r)) + r ^ 3 * g r ^ 2 / sig i l) + ∑ a ∈ range 8, if i_1 = pin i l a then 30 * R (nod i l (i_1 + 1)) ^ 2 - 2 * (t a * R (nod i l (i_1 + 1))) else 0) + kd (jst i l + i_1) * (∑ a ∈ range (8 + m), t a * kz (jst i l + i_1) a) ^ 2)
  rw [sum_add_distrib,sum_add_distrib,intervalIntegral.sum_integral_adjacent_intervals (a := nod i l) (by iint), nN', show nod i l 0 = 0 by simp [nod], sum_comm,
    sum_congr rfl fun a ha => sum_ite_eq_of_mem' _ _ _ (mem_range.2 (hp a (mem_range.1 ha))), sum_sub_distrib, ← mul_sum, ← mul_sum,
    intervalIntegral.integral_add (by iint) (by iint), intervalIntegral.integral_sub (by iint) (by iint), intervalIntegral.integral_const_mul, intervalIntegral.integral_div] at step
  --> step : 0 ≤ ((∫ (x : ℝ) in 0..rR (i % 4), T x) - 2 * ∫ (x : ℝ) in 0..rR (i % 4), x ^ 2 * (g x * R x)) + (∫ (x : ℝ) in 0..rR (i % 4), x ^ 3 * g x ^ 2) / sig i l + (30 * ∑ i_1 ∈ range 8, R (nod i l (pin i l i_1 + 1)) ^ 2 - 2 * ∑ i_1 ∈ range 8, t i_1 * R (nod i l (pin i l i_1 + 1))) + ∑ x ∈ range (nN i l), kd (jst i l + x) * (∑ a ∈ range (8 + m), t a * kz (jst i l + x) a) ^ 2
  have e1 : radialEnergy (WW i) (VV i) l R = ∫ r in 0..rR (i%4), T r := cutIoi R0.le fun r h => by simp [WW,VV,cut,h.not_ge]
  have e2 : ∑ a ∈ range m, t (8+a)*(∫ r in Set.Ioi 0, r^2*(r^l*rf (i%4) l a r*R r)) = ∫ r in 0..rR (i%4), r^2*(g r*R r) := by
    simp only [g,sum_mul,mul_sum]
    --> ⊢ … = ∫ (r : ℝ) in 0..rR (i % 4), ∑ i_1 ∈ range m, r ^ 2 * (t (8 + i_1) * (r ^ l * rf (i % 4) l i_1 r) * R r)
    rw [intervalIntegral.integral_finsetSum (by iint)]; sc
    --> x✝ : x✝¹ ∈ range m
    --> ⊢ t (8 + x✝¹) * ∫ (r : ℝ) in Set.Ioi 0, r ^ 2 * (r ^ l * rf (i % 4) l x✝¹ r * R r) = ∫ (x : ℝ) in 0..rR (i % 4), x ^ 2 * (t (8 + x✝¹) * (x ^ l * rf (i % 4) l x✝¹ x) * R x)
    rw [cutIoi R0.le fun r h => by simp [rf_zero H hz hl h], ← intervalIntegral.integral_const_mul]
    --> ⊢ ∫ (x : ℝ) in 0..rR (i % 4), t (8 + x✝¹) * (x ^ 2 * (x ^ l * rf (i % 4) l x✝¹ x * R x)) = …
    congr 1; ext r; /-> r : ℝ  ⊢ t (8 + x✝¹) * (r ^ 2 * (r ^ l * rf (i % 4) l x✝¹ r * R r)) = r ^ 2 * (t (8 + x✝¹) * (r ^ l * rf (i % 4) l x✝¹ r) * R r) -/ ring
  have e3 : ∫ r in 0..rR (i%4), r^3*g r^2 = ∑ a ∈ range m, ∑ b ∈ range m, t (8+a)*t (8+b)*rS (i%4) l 1 a b := by
    simp only [g,sq,sum_mul_sum]; simp only [mul_sum]
    --> ⊢ ∫ (r : ℝ) in 0..rR (i % 4), ∑ x ∈ range m, ∑ i_1 ∈ range m, r ^ 3 * (t (8 + x) * (r ^ l * rf (i % 4) l x r) * (t (8 + i_1) * (r ^ l * rf (i % 4) l i_1 r))) = …
    iterate 2 (rw [intervalIntegral.integral_finsetSum (by iint)]; sc)
    --> x✝² : x✝³ ∈ range m;  x✝ : x✝¹ ∈ range m
    --> ⊢ ∫ (x : ℝ) in 0..rR (i % 4), x ^ 3 * (t (8 + x✝³) * (x ^ l * rf (i % 4) l x✝³ x) * (t (8 + x✝¹) * (x ^ l * rf (i % 4) l x✝¹ x))) = t (8 + x✝³) * t (8 + x✝¹) * rS (i % 4) l 1 x✝³ x✝¹
    rw [← rS_eq H hz hl, ← intervalIntegral.integral_const_mul]
    --> ⊢ … = ∫ (x : ℝ) in 0..rR (i % 4), t (8 + x✝³) * t (8 + x✝¹) * (x ^ (2 * l + 2 + 1) * (rf (i % 4) l x✝³ x * rf (i % 4) l x✝¹ x))
    congr 1; ext r; /-> r : ℝ  ⊢ r ^ 3 * (t (8 + x✝³) * (r ^ l * rf (i % 4) l x✝³ r) * (t (8 + x✝¹) * (r ^ l * rf (i % 4) l x✝¹ r))) = t (8 + x✝³) * t (8 + x✝¹) * (r ^ (2 * l + 2 + 1) * (rf (i % 4) l x✝³ r * rf (i % 4) l x✝¹ r)) -/ ring
  have e4 : quad (8+m) (rG i l) t = ∑ k ∈ range (nN i l), kd (jst i l+k)*(∑ a ∈ range (8+m), t a*kz (jst i l+k) a)^2+(∫ r in 0..rR (i%4), r^3*g r^2)/sig i l := by
    rw [e3]; simp only [quad,rG,mul_add,add_mul,sum_add_distrib]; congr 1
    --> ⊢ ∑ x ∈ range (8 + m), ∑ x_1 ∈ range (8 + m), (t x * ∑ k ∈ range (nN i l), kd (jst i l + k) * (kz (jst i l + k) x * kz (jst i l + k) x_1)) * t x_1 = …
    · simp only [sq,sum_mul,mul_sum]; rw [sum_comm_cycle]; /-> ⊢ ∑ z ∈ range (nN i l), ∑ x ∈ range (8 + m), ∑ y ∈ range (8 + m), t x * (kd (jst i l + z) * (kz (jst i l + z) x * kz (jst i l + z) y)) * t y = ∑ x ∈ range (nN i l), ∑ x_1 ∈ range (8 + m), ∑ i_1 ∈ range (8 + m), kd (jst i l + x) * (t i_1 * kz (jst i l + x) i_1 * (t x_1 * kz (jst i l + x) x_1)) -/ sring
    --> ⊢ ∑ x ∈ range (8 + m), ∑ x_1 ∈ range (8 + m), (t x * if x < 8 ∨ x_1 < 8 then 0 else rS (i % 4) l 1 (x - 8) (x_1 - 8) / sig i l) * t x_1 = (∑ a ∈ range m, ∑ b ∈ range m, t (8 + a) * t (8 + b) * rS (i % 4) l 1 a b) / sig i l
    · rw [sum_range_add, sum_eq_zero (s := range 8) fun a h => by simp [mem_range.1 h], zero_add, sum_div]; sc
      --> x✝ : x✝¹ ∈ range m
      --> ⊢ ∑ x ∈ range (8 + m), (t (8 + x✝¹) * if 8 + x✝¹ < 8 ∨ x < 8 then 0 else rS (i % 4) l 1 (8 + x✝¹ - 8) (x - 8) / sig i l) * t x = (∑ b ∈ range m, t (8 + x✝¹) * t (8 + b) * rS (i % 4) l 1 x✝¹ b) / sig i l
      rw [sum_range_add, sum_eq_zero (s := range 8) fun a h => by simp [mem_range.1 h], zero_add, sum_div]; sc
      --> x✝² : x✝³ ∈ range m
      --> ⊢ (t (8 + x✝³) * if 8 + x✝³ < 8 ∨ 8 + x✝¹ < 8 then 0 else rS (i % 4) l 1 (8 + x✝³ - 8) (8 + x✝¹ - 8) / sig i l) * t (8 + x✝¹) = t (8 + x✝³) * t (8 + x✝¹) * rS (i % 4) l 1 x✝³ x✝¹ / sig i l
      simp; /-> ⊢ t (8 + x✝³) * (rS (i % 4) l 1 x✝³ x✝¹ / sig i l) * t (8 + x✝¹) = … -/ ring
  simp only [m] at e2 e4 step
  --> e2 : ∑ a ∈ range (nF (i % 4) l), … = …
  --> e4 : quad (8 + nF (i % 4) l) (rG i l) t = ∑ x ∈ range (nN i l), kd (jst i l + x) * (∑ a ∈ range (8 + nF (i % 4) l), t a * kz (jst i l + x) a) ^ 2 + …
  --> step : 0 ≤ … + ∑ x ∈ range (nN i l), kd (jst i l + x) * (∑ a ∈ range (8 + nF (i % 4) l), t a * kz (jst i l + x) a) ^ 2
  linarith
lemma radial (hi : i < 8) (hl : l < 7) {R : ℝ → ℝ} (hR : Test R) :
    quad (nF (i%4) l) (He i l) (fun a => ∫ r in Set.Ioi 0, r^2*(r^l*rf (i%4) l a r*R r)) ≤ radialEnergy (WW i) (VV i) l R := by
  let L := fun a => if a < 8 then R (nod i l (pin i l a+1)) else ∫ r in Set.Ioi 0, r^2*(r^l*rf (i%4) l (a-8) r*R r)
  have p := H.2.2.2.2.1 i hi l hl L
  let t := fun b => ∑ a ∈ range (8+nF (i%4) l), L a*Lam i l a b
  have d := rad_dual H hi hl hR t
  --> d : 2 * (∑ a ∈ range 8, t a * R (nod i l (pin i l a + 1)) + ∑ a ∈ range (nF (i % 4) l), t (8 + a) * ∫ (r : ℝ) in Set.Ioi 0, r ^ 2 * (r ^ l * rf (i % 4) l a r * R r)) - quad (8 + nF (i % 4) l) (rG i l) t ≤ radialEnergy (WW i) (VV i) l R + 30 * ∑ a ∈ range 8, R (nod i l (pin i l a + 1)) ^ 2
  have e1 : ∑ a ∈ range 8, t a*R (nod i l (pin i l a+1))+∑ a ∈ range (nF (i%4) l), t (8+a)*(∫ r in Set.Ioi 0, r^2*(r^l*rf (i%4) l a r*R r)) = quad (8+nF (i%4) l) (Lam i l) L := by
    rw [quad,sum_comm]; simp only [← sum_mul]; rw [sum_range_add]
    --> ⊢ … = ∑ x ∈ range 8, (∑ i_1 ∈ range (8 + nF (i % 4) l), L i_1 * Lam i l i_1 x) * L x + ∑ x ∈ range (nF (i % 4) l), (∑ i_1 ∈ range (8 + nF (i % 4) l), L i_1 * Lam i l i_1 (8 + x)) * L (8 + x)
    congr 1 <;> refine sum_congr rfl fun a h => congrArg _ ?_ <;> simp [L,mem_range.1 h]
  have e2 : quad (8+nF (i%4) l) (rM i l) L = 30*∑ a ∈ range 8, R (nod i l (pin i l a+1))^2+quad (nF (i%4) l) (He i l) (fun a => ∫ r in Set.Ioi 0, r^2*(r^l*rf (i%4) l a r*R r)) := by
    rw [quad,sum_range_add,mul_sum]; congr 1 <;> refine sum_congr rfl fun a h => ?_
    --> a : ℕ;  h : a ∈ range 8
    --> ⊢ ∑ j ∈ range (8 + nF (i % 4) l), L a * rM i l a j * L j = 30 * R (nod i l (pin i l a + 1)) ^ 2
    · simp [rM,mem_range.1 h,(mem_range.1 h).trans_le (Nat.le_add_right _ _)]; simp only [L,if_pos (mem_range.1 h)]; /-> ⊢ R (nod i l (pin i l a + 1)) * 30 * R (nod i l (pin i l a + 1)) = 30 * R (nod i l (pin i l a + 1)) ^ 2 -/ ring
    --> a : ℕ;  h : a ∈ range (nF (i % 4) l)
    --> ⊢ ∑ j ∈ range (8 + nF (i % 4) l), L (8 + a) * rM i l (8 + a) j * L j = ∑ j ∈ range (nF (i % 4) l), (fun a => …) a * He i l a j * (fun a => ∫ (r : ℝ) in Set.Ioi 0, r ^ 2 * (r ^ l * rf (i % 4) l a r * R r)) j
    · rw [sum_range_add, sum_eq_zero (s := range 8) fun a h => by simp [rM,mem_range.1 h]]; /-> ⊢ 0 + ∑ x ∈ range (nF (i % 4) l), L (8 + a) * rM i l (8 + a) (8 + x) * L (8 + x) = … -/ simp [rM,L]
  change 0 ≤ quad _ _ L at p
  --> p : 0 ≤ quad (8 + nF (i % 4) l) … L
  rw [quad_sub,quad_sub,quad_mul] at p
  --> p : 0 ≤ 2 * quad (8 + nF (i % 4) l) (Lam i l) L - quad (8 + nF (i % 4) l) (fun a b => …) L - quad (8 + nF (i % 4) l) (rM i l) L
  rw [e1,quad_conj] at d
  --> d : 2 * quad (8 + nF (i % 4) l) (Lam i l) L - ∑ a ∈ range (8 + nF (i % 4) l), ∑ b ∈ range (8 + nF (i % 4) l), (L a * ∑ i_1 ∈ range (8 + nF (i % 4) l), ∑ j ∈ range (8 + nF (i % 4) l), Lam i l a i_1 * rG i l i_1 j * Lam i l b j) * L b ≤ …
  unfold quad at *
  --> d : 2 * ∑ i_1 ∈ range (8 + nF (i % 4) l), ∑ j ∈ range (8 + nF (i % 4) l), L i_1 * Lam i l i_1 j * L j - … ≤ …
  --> e1 : … = ∑ i_1 ∈ range (8 + nF (i % 4) l), ∑ j ∈ range (8 + nF (i % 4) l), L i_1 * Lam i l i_1 j * L j
  --> e2 : ∑ i_1 ∈ range (8 + nF (i % 4) l), ∑ j ∈ range (8 + nF (i % 4) l), L i_1 * rM i l i_1 j * L j = … + ∑ i_1 ∈ range (nF (i % 4) l), ∑ j ∈ range (nF (i % 4) l), (fun a => …) i_1 * He i l i_1 j * (fun a => ∫ (r : ℝ) in Set.Ioi 0, r ^ 2 * (r ^ l * rf (i % 4) l a r * R r)) j
  --> p : 0 ≤ 2 * ∑ i_1 ∈ range (8 + nF (i % 4) l), ∑ j ∈ range (8 + nF (i % 4) l), L i_1 * Lam i l i_1 j * L j - ∑ i_1 ∈ range (8 + nF (i % 4) l), ∑ j ∈ range (8 + nF (i % 4) l), L i_1 * … i_1 j * L j - ∑ i_1 ∈ range (8 + nF (i % 4) l), ∑ j ∈ range (8 + nF (i % 4) l), L i_1 * rM i l i_1 j * L j
  --> ⊢ ∑ i_1 ∈ range (nF (i % 4) l), ∑ j ∈ range (nF (i % 4) l), (fun a => …) i_1 * He i l i_1 j * (fun a => ∫ (r : ℝ) in Set.Ioi 0, r ^ 2 * (r ^ l * rf (i % 4) l a r * R r)) j ≤ radialEnergy (WW i) (VV i) l R
  linarith
end My
end
end

-- Module Ang
section

end

-- Module AngP
section
noncomputable section
namespace My
open QM Numerics Finset Real
set_option maxHeartbeats 1000000
section
variable {X : Type} [MeasureSpace X] {f g : X → ℝ} {v w : ℝ}
def HI (f : X → ℝ) (v : ℝ) := Integrable f ∧ ∫ x, f x = v
lemma HI.cg (h : HI f v) (a : ∀ x, f x = g x) (b : v = w) : HI g w := by rwa [← funext a, ← b]
lemma HI.mul (h : HI f v) (c : ℝ) : HI (fun x => c*f x) (c*v) := ⟨h.1.const_mul c, by rw [integral_const_mul,h.2]⟩
lemma HI.sm {ι : Type} (s : Finset ι) {f : ι → X → ℝ} {v : ι → ℝ} (h : ∀ i ∈ s, HI (f i) (v i)) : HI (fun x => ∑ i ∈ s, f i x) (∑ i ∈ s, v i) := …  -- left out, as it's much like another proof
lemma HI.sum (n : ℕ) {f : ℕ → X → ℝ} {v : ℕ → ℝ} (h : ∀ i < n, HI (f i) (v i)) : HI (fun x => ∑ i ∈ range n, f i x) (∑ i ∈ range n, v i) :=
  HI.sm _ fun i a => h i (mem_range.1 a)
end
lemma mm_eq {a : ℝ} (ha : 0 < a) (n : ℕ) : HI (fun x : ℝ => x^n*exp (-a*x^2)) (mm n/√a^(n+1)) := by
  have I (n : ℕ) : Integrable fun x : ℝ => x^n*exp (-a*x^2) := by
    simpa using integrable_rpow_mul_exp_neg_mul_sq ha (s := n) (by linarith [n.cast_nonneg (α := ℝ)])
  have k (n : ℕ) : n*(∫ r : ℝ, r^(n-1)*exp (-a*r^2))-2*a*(∫ r : ℝ, r^(n+1)*exp (-a*r^2)) = 0 := by
    rw [← integral_const_mul, ← integral_const_mul, ← integral_sub ((I _).const_mul _) ((I _).const_mul _)]
    --> ⊢ ∫ (a_1 : ℝ), ↑n * (a_1 ^ (n - 1) * rexp (-a * a_1 ^ 2)) - 2 * a * (a_1 ^ (n + 1) * rexp (-a * a_1 ^ 2)) = 0
    refine integral_eq_zero_of_hasDerivAt_of_integrable (fun r => ?_) (((I _).const_mul _).sub ((I _).const_mul _)) (I n)
    --> r : ℝ
    --> ⊢ HasDerivAt (fun x => x ^ n * rexp (-a * x ^ 2)) (↑n * (r ^ (n - 1) * rexp (-a * r ^ 2)) - 2 * a * (r ^ (n + 1) * rexp (-a * r ^ 2))) r
    exact ((hasDerivAt_pow n r).fun_mul ((hasDerivAt_pow 2 r).const_mul (-a)).exp).congr_deriv (by simp; ring)
  refine ⟨I n, ?_⟩
  --> ⊢ ∫ (x : ℝ), (fun x => x ^ n * rexp (-a * x ^ 2)) x = mm n / √a ^ (n + 1)
  induction n using Nat.twoStepInduction with
  --> ⊢ ∫ (x : ℝ), (fun x => x ^ 0 * rexp (-a * x ^ 2)) x = mm 0 / √a ^ (0 + 1)
  | zero => simpa [mm, sqrt_div pi_pos.le] using integral_gaussian a
  --> ⊢ ∫ (x : ℝ), (fun x => x ^ 1 * rexp (-a * x ^ 2)) x = mm 1 / √a ^ (1 + 1)
  | one => simpa [mm,ha.ne'] using k 0
  | more n ih _ =>
    --> ih : ∫ (x : ℝ), (fun x => x ^ n * rexp (-a * x ^ 2)) x = mm n / √a ^ (n + 1)
    --> a✝ : ∫ (x : ℝ), (fun x => x ^ (n + 1) * rexp (-a * x ^ 2)) x = mm (n + 1) / √a ^ (n + 1 + 1)
    --> ⊢ ∫ (x : ℝ), (fun x => x ^ (n + 2) * rexp (-a * x ^ 2)) x = mm (n + 2) / √a ^ (n + 2 + 1)
    have e : mm (n+2) = (n+1)/2*mm n := by
      simp only [mm,Nat.add_mod_right]; split_ifs with h
      --> h : n % 2 = 0
      --> ⊢ √π * ∏ j ∈ range ((n + 2) / 2), (↑j + 1 / 2) = (↑n + 1) / 2 * (√π * ∏ j ∈ range (n / 2), (↑j + 1 / 2))
      · obtain ⟨j,rfl⟩ := Nat.dvd_of_mod_eq_zero h
        --> j : ℕ;  ih : ∫ (x : ℝ), (fun x => x ^ (2 * j) * rexp (-a * x ^ 2)) x = mm (2 * j) / √a ^ (2 * j + 1)
        --> a✝ : ∫ (x : ℝ), (fun x => x ^ (2 * j + 1) * rexp (-a * x ^ 2)) x = mm (2 * j + 1) / √a ^ (2 * j + 1 + 1)
        --> h : 2 * j % 2 = 0
        --> ⊢ √π * ∏ j ∈ range ((2 * j + 2) / 2), (↑j + 1 / 2) = (↑(2 * j) + 1) / 2 * (√π * ∏ j ∈ range (2 * j / 2), (↑j + 1 / 2))
        simp [prod_range_succ]; /-> ⊢ √π * ((∏ x ∈ range j, (↑x + 2⁻¹)) * (↑j + 2⁻¹)) = (2 * ↑j + 1) / 2 * (√π * ∏ x ∈ range j, (↑x + 2⁻¹)) -/ ring
      --> h : ¬n % 2 = 0  ⊢ 0 = (↑n + 1) / 2 * 0
      · simp
    have := k (n+1)
    --> this : (↑(n + 1) * ∫ (r : ℝ), r ^ (n + 1 - 1) * rexp (-a * r ^ 2)) - 2 * a * ∫ (r : ℝ), r ^ (n + 1 + 1) * rexp (-a * r ^ 2) = 0
    rw [Nat.add_sub_cancel,ih,sub_eq_zero] at this
    --> this : ↑(n + 1) * (mm n / √a ^ (n + 1)) = 2 * a * ∫ (r : ℝ), r ^ (n + 1 + 1) * rexp (-a * r ^ 2)
    apply mul_left_cancel₀ (by positivity : 2*a ≠ 0)
    --> ⊢ 2 * a * ∫ (x : ℝ), (fun x => x ^ (n + 2) * rexp (-a * x ^ 2)) x = 2 * a * (mm (n + 2) / √a ^ (n + 2 + 1))
    rw [← this,e,show n+2+1 = n+1+2 by omega,pow_add _ _ 2,sq_sqrt ha.le]; push_cast; /-> ⊢ (↑n + 1) * (mm n / √a ^ (n + 1)) = 2 * a * ((↑n + 1) / 2 * mm n / (√a ^ (n + 1) * a)) -/ field_simp
def l2 (b P Q : ℝ) (i j : ℕ) := ∑ k ∈ range (j+1), c1 i j k*((b/(Q+b))^(j-k)/(√(Q+b)^(k+1)*√(P+Q*(b/(Q+b)))^(i+(j-k)+1)))
variable {b P Q : ℝ}
lemma l2_eq (hb : 0 ≤ b) (hP : 0 < P) (hQ : 0 < Q) (i j : ℕ) :
    ∫ x : ℝ, ∫ y : ℝ, exp (-b*(x-y)^2)*(x^i*exp (-P*x^2)*(y^j*exp (-Q*y^2))) = l2 b P Q i j := by
  have q : 0 < Q+b := by positivity
  unfold l2
  --> ⊢ … = ∑ k ∈ range (j + 1), c1 i j k * ((b / (Q + b)) ^ (j - k) / (√(Q + b) ^ (k + 1) * √(P + Q * (b / (Q + b))) ^ (i + (j - k) + 1)))
  set t := b/(Q+b) with ht
  --> ⊢ … = ∑ k ∈ range (j + 1), c1 i j k * (t ^ (j - k) / (√(Q + b) ^ (k + 1) * √(P + Q * t) ^ (i + (j - k) + 1)))
  have p : 0 < P+Q*t := by positivity
  refine ((HI.sum (j+1) fun k _ => (mm_eq p (i+(j-k))).mul (j.choose k*t^(j-k)*(mm k/√(Q+b)^(k+1)))).cg (fun x => ?_) (by unfold c1; sring)).2
  --> x : ℝ
  --> ⊢ ∑ i_1 ∈ range (j + 1), ↑(j.choose i_1) * t ^ (j - i_1) * (mm i_1 / √(Q + b) ^ (i_1 + 1)) * (x ^ (i + (j - i_1)) * rexp (-(P + Q * t) * x ^ 2)) = ∫ (y : ℝ), …
  rw [← integral_add_right_eq_self _ (t*x)]
  --> ⊢ … = ∫ (x_1 : ℝ), rexp (-b * (x - (x_1 + t * x)) ^ 2) * (x ^ i * rexp (-P * x ^ 2) * ((x_1 + t * x) ^ j * rexp (-Q * (x_1 + t * x) ^ 2))) ∂volume
  refine ((HI.sum (j+1) fun k _ => (mm_eq q k).mul (j.choose k*t^(j-k)*(x^(i+(j-k))*exp (-(P+Q*t)*x^2)))).cg (fun y => ?_) (by sring)).2.symm
  --> y : ℝ
  --> ⊢ ∑ i_1 ∈ range (j + 1), ↑(j.choose i_1) * t ^ (j - i_1) * … * (y ^ i_1 * rexp (-(Q + b) * y ^ 2)) = rexp (-b * (x - (y + t * x)) ^ 2) * (x ^ i * rexp (-P * x ^ 2) * ((y + t * x) ^ j * rexp (-Q * (y + t * x) ^ 2)))
  have e : exp (-(P+Q*t)*x^2)*exp (-(Q+b)*y^2) = exp (-b*(x-(y+t*x))^2)*exp (-P*x^2)*exp (-Q*(y+t*x)^2) := by
    simp only [← exp_add,ht]; congr 1; field_simp; /-> ⊢ (Q + b) * (-((P * (Q + b) + Q * b) * x ^ 2) + -((Q + b) ^ 2 * y ^ 2)) = -(b * ((Q + b) * x - ((Q + b) * y + b * x)) ^ 2) + -(P * (Q + b) ^ 2 * x ^ 2) + -(Q * ((Q + b) * y + b * x) ^ 2) -/ ring
  rw [add_pow _ _ j]; simp only [sum_mul,mul_sum]
  --> ⊢ … = ∑ i_1 ∈ range (j + 1), rexp (-b * (x - (y + t * x)) ^ 2) * (x ^ i * rexp (-P * x ^ 2) * (y ^ i_1 * (t * x) ^ (j - i_1) * ↑(j.choose i_1) * rexp (-Q * (y + t * x) ^ 2)))
  refine sum_congr rfl fun k _ => ?_
  --> k : ℕ;  x✝ : k ∈ range (j + 1)
  --> ⊢ ↑(j.choose k) * t ^ (j - k) * (x ^ (i + (j - k)) * rexp (-(P + Q * t) * x ^ 2)) * (y ^ k * rexp (-(Q + b) * y ^ 2)) = rexp (-b * (x - (y + t * x)) ^ 2) * (x ^ i * rexp (-P * x ^ 2) * (y ^ k * (t * x) ^ (j - k) * ↑(j.choose k) * rexp (-Q * (y + t * x) ^ 2)))
  linear_combination (j.choose k*t^(j-k)*x^(i+(j-k))*y^k)*e
def rk (b P Q : ℝ) (I J K : ℕ) := if (I+J)%2 = 0 ∧ 2*K ≤ J then rr b P Q I J (2*K) else 0
lemma l2_prod (a c d e f g : ℕ) (h : e+f+g ≤ 8) : l2 b P Q a e*l2 b P Q c f*l2 b P Q d g = ∑ K ∈ range 5, c3 K a c d e f g*rk b P Q (a+c+d) (e+f+g) K := by
  simp only [c3,sum_mul]
  --> ⊢ … = ∑ K ∈ range 5, ∑ x ∈ range (e + 1), ∑ x_1 ∈ range (f + 1), ∑ i ∈ range (g + 1), (if x + x_1 + i = 2 * K then c1 a e x * c1 c f x_1 * c1 d g i else 0) * rk b P Q (a + c + d) (e + f + g) K
  rw [mul_assoc,l2,sum_mul,sum_comm]; refine sum_congr rfl fun x hx => ?_
  --> x : ℕ;  hx : x ∈ range (e + 1)
  --> ⊢ c1 a e x * ((b / (Q + b)) ^ (e - x) / (√(Q + b) ^ (x + 1) * √(P + Q * (b / (Q + b))) ^ (a + (e - x) + 1))) * (l2 b P Q c f * l2 b P Q d g) = ∑ x_1 ∈ range 5, ∑ x_2 ∈ range (f + 1), ∑ i ∈ range (g + 1), (if x + x_2 + i = 2 * x_1 then c1 a e x * c1 c f x_2 * c1 d g i else 0) * rk b P Q (a + c + d) (e + f + g) x_1
  rw [l2,sum_mul,mul_sum,sum_comm]; refine sum_congr rfl fun y hy => ?_
  --> y : ℕ;  hy : y ∈ range (f + 1)
  --> ⊢ … * (c1 c f y * ((b / (Q + b)) ^ (f - y) / (√(Q + b) ^ (y + 1) * √(P + Q * (b / (Q + b))) ^ (c + (f - y) + 1))) * l2 b P Q d g) = ∑ x_1 ∈ range 5, ∑ i ∈ range (g + 1), (if x + y + i = 2 * x_1 then c1 a e x * c1 c f y * c1 d g i else 0) * …
  rw [l2,mul_sum,mul_sum,sum_comm]; refine sum_congr rfl fun z hz => ?_
  --> z : ℕ;  hz : z ∈ range (g + 1)
  --> ⊢ … * (… * (c1 d g z * ((b / (Q + b)) ^ (g - z) / (√(Q + b) ^ (z + 1) * √(P + Q * (b / (Q + b))) ^ (d + (g - z) + 1))))) = ∑ x_1 ∈ range 5, (if x + y + z = 2 * x_1 then c1 a e x * c1 c f y * c1 d g z else 0) * …
  rw [mem_range] at hx hy hz
  --> hx : x < e + 1;  hy : y < f + 1;  hz : z < g + 1
  have par {i j k} (h : c1 i j k ≠ 0) : k%2 = 0 ∧ (i+(j-k))%2 = 0 := by
    constructor <;> by_contra n <;> exact h (by simp only [c1,mm,if_neg n,mul_zero,zero_mul])
  by_cases h1 : c1 a e x = 0; /-> h1 : c1 a e x = 0 -/ · simp [h1]
  --> h1 : ¬c1 a e x = 0
  by_cases h2 : c1 c f y = 0; /-> h2 : c1 c f y = 0 -/ · simp [h2]
  --> h2 : ¬c1 c f y = 0
  by_cases h3 : c1 d g z = 0; /-> h3 : c1 d g z = 0 -/ · simp [h3]
  --> h3 : ¬c1 d g z = 0
  have := par h1; have := par h2; have := par h3
  --> this✝¹ : x % 2 = 0 ∧ (a + (e - x)) % 2 = 0;  this✝ : y % 2 = 0 ∧ (c + (f - y)) % 2 = 0
  --> this : z % 2 = 0 ∧ (d + (g - z)) % 2 = 0
  have E : 2*((x+y+z)/2) = x+y+z := by omega
  rw [sum_eq_single_of_mem ((x+y+z)/2) (mem_range.2 (by omega)) (fun K _ n => by rw [if_neg (by omega),zero_mul]), if_pos E.symm, rk, if_pos (by omega),E]
  --> ⊢ … = c1 a e x * c1 c f y * c1 d g z * rr b P Q (a + c + d) (e + f + g) (x + y + z)
  simp only [rr,show e+f+g-(x+y+z) = (e-x)+(f-y)+(g-z) by omega]
  --> ⊢ … = c1 a e x * c1 c f y * c1 d g z * ((b / (Q + b)) ^ (e - x + (f - y) + (g - z)) / (√(Q + b) ^ (x + y + z + 3) * √(P + Q * (b / (Q + b))) ^ (a + c + d + (e - x + (f - y) + (g - z)) + 3)))
  generalize b/(Q+b) = t; generalize √(Q+b) = u; generalize √(P+Q*t) = v
  --> t u v : ℝ
  --> ⊢ c1 a e x * (t ^ (e - x) / (u ^ (x + 1) * v ^ (a + (e - x) + 1))) * (c1 c f y * (t ^ (f - y) / (u ^ (y + 1) * v ^ (c + (f - y) + 1))) * (c1 d g z * (t ^ (g - z) / (u ^ (z + 1) * v ^ (d + (g - z) + 1))))) = c1 a e x * c1 c f y * c1 d g z * (t ^ (e - x + (f - y) + (g - z)) / (u ^ (x + y + z + 3) * v ^ …))
  ring
lemma mono_int (hb : 0 ≤ b) (hP : 0 < P) (hQ : 0 < Q) (i j : Fin 3 → ℕ) :
    HI (fun y : Config 2 => exp (-b*‖y 0-y 1‖^2)*(gto P 0 i (y 0)*gto Q 0 j (y 1))) (∏ k, l2 b P Q (i k) (j k)) := by
  have I : Integrable (fun y : Config 2 => exp (-b*‖y 0-y 1‖^2)*(gto P 0 i (y 0)*gto Q 0 j (y 1))) := by
    have := rapid_gto (A := 0) (l := i) hP
    --> this : Rapid (gto P 0 i)
    have := rapid_gto (A := 0) (l := j) hQ
    --> this : Rapid (gto Q 0 j)
    refine Integrable.bdd_mul (c := 1) (by fun_prop (disch := assumption)) (Continuous.aestronglyMeasurable (by fun_prop)) (.of_forall fun y => ?_)
    --> y : Config 2  ⊢ ‖rexp (-b * ‖y 0 - y 1‖ ^ 2)‖ ≤ 1
    simp; /-> ⊢ 0 ≤ b * ‖y 0 - y 1‖ ^ 2 -/ positivity
  refine ⟨I, ?_⟩
  --> ⊢ ∫ (x : Config 2), … x = ∏ k, l2 b P Q (i k) (j k)
  rw [(integral_two_particles I).1]
  --> ⊢ ∫ (y : Space) (z : Space), rexp (-b * ‖![y, z] 0 - ![y, z] 1‖ ^ 2) * (gto P 0 i (![y, z] 0) * gto Q 0 j (![y, z] 1)) = ∏ k, l2 b P Q (i k) (j k)
  simp only [← l2_eq hb hP hQ, ← HermiteGaussian.integral_prod_coord, gto, HermiteGaussian.exp_norm_sq, prod_mul_distrib]
  simp
def SH (c : ℕ) (x : Space) := ∑ t ∈ range (mn c), mc c t*(x 0^mp c t 0*x 1^mp c t 1*x 2^mp c t 2)
lemma deg : ∀ c < 25, ∀ t < mn c, mp c t 0+mp c t 1+mp c t 2 = lc c := by decide +kernel
lemma lc_le (c) : lc c ≤ 4 := by unfold lc; split_ifs <;> omega
lemma lc_eq : ∀ l < 5, ∀ k < 2*l+1, l*l+k < 25 ∧ lc (l*l+k) = l := by decide +kernel
lemma SH_eq {l k : ℕ} (hl : l < 5) (hk : k < 2*l+1) (x) : solidHarmonic l (k-l) x = SH (l*l+k) x := by
  have e : l*l+k-l*(l+1)+(l*(l+1)-(l*l+k)) = ((k:ℤ)-l).natAbs := by rw [mul_add]; /-> ⊢ l * l + k - (l * l + l * 1) + (l * l + l * 1 - (l * l + k)) = (↑k - ↑l).natAbs -/ omega
  simp only [SH,mc,(lc_eq l hl k hk).2,e,mul_assoc (hnorm _ _),← mul_sum,solidHarmonic]
  congr 1
  --> ⊢ √((2 * ↑l + 1) * ↑(l - (↑k - ↑l).natAbs).factorial / ((if ↑k - ↑l = 0 then 4 else 2) * π * ↑(l + (↑k - ↑l).natAbs).factorial)) = hnorm l (↑k - ↑l).natAbs
  · simp only [hnorm,Int.natAbs_eq_zero]
  --> ⊢ legendreFactor (↑k - ↑l).natAbs (x.ofLp 2) (‖x‖ ^ 2) (l - (↑k - ↑l).natAbs) * ((if 0 ≤ ↑k - ↑l then 1 else -Complex.I) * (↑(x.ofLp 0) + ↑(x.ofLp 1) * Complex.I) ^ (↑k - ↑l).natAbs).re = ∑ i ∈ range (mn (l * l + k)), mr (l * l + k) i * (x.ofLp 0 ^ mp (l * l + k) i 0 * x.ofLp 1 ^ mp (l * l + k) i 1 * x.ofLp 2 ^ mp (l * l + k) i 2)
  clear e
  rw [EuclideanSpace.real_norm_sq_eq,Fin.sum_univ_three]
  --> ⊢ legendreFactor (↑k - ↑l).natAbs (x.ofLp 2) (x.ofLp 0 ^ 2 + x.ofLp 1 ^ 2 + x.ofLp 2 ^ 2) (l - (↑k - ↑l).natAbs) * … = …
  generalize x 0 = a; generalize x 1 = b; generalize x 2 = c
  --> a b c : ℝ
  --> ⊢ legendreFactor (↑k - ↑l).natAbs c (a ^ 2 + b ^ 2 + c ^ 2) (l - (↑k - ↑l).natAbs) * (… * (↑a + ↑b * Complex.I) ^ (↑k - ↑l).natAbs).re = ∑ i ∈ range (mn (l * l + k)), mr (l * l + k) i * (a ^ mp (l * l + k) i 0 * b ^ mp (l * l + k) i 1 * c ^ mp (l * l + k) i 2)
  interval_cases l <;> interval_cases k <;> simp [mn,sum_range_succ] <;> simp [mr,mp,legendreFactor,prod_range_succ,pow_succ,-mul_eq_mul_left_iff,-mul_eq_mul_right_iff] <;> ring
def GH (c : ℕ) (a : ℝ) (x : Space) := exp (-a*‖x‖^2)*SH c x
lemma sum4 (A B C D : Finset ℕ) (f g h k : ℕ → ℝ) (w : ℝ) : w*((∑ a ∈ A, f a)*(∑ a ∈ B, g a)*((∑ a ∈ C, h a)*∑ a ∈ D, k a)) = ∑ a ∈ A, ∑ b ∈ B, ∑ c ∈ C, ∑ d ∈ D, w*(f a*g b*(h c*k d)) := by
  rw [sum_mul_sum A,sum_mul_sum C]; simp only [sum_mul]; /-> ⊢ w * ∑ x ∈ A, ∑ i ∈ B, f x * g i * ∑ i ∈ C, ∑ j ∈ D, h i * k j = … -/ simp only [mul_sum]
lemma GH_int (hb : 0 ≤ b) {p q r s : ℕ} {A B C D : ℝ} (hp : p < 25) (hq : q < 25) (hr : r < 25) (hs : s < 25) (hP : 0 < A+C) (hQ : 0 < B+D) :
    HI (fun y : Config 2 => exp (-b*‖y 0-y 1‖^2)*(GH p A (y 0)*GH q B (y 1)*(GH r C (y 0)*GH s D (y 1))))
      (∑ K ∈ range 5, ang p q r s K*rk b (A+C) (B+D) (lc p+lc r) (lc q+lc s) K) := by
  refine (HI.sum (mn p) fun t _ => HI.sum (mn q) fun u _ => HI.sum (mn r) fun v _ => HI.sum (mn s) fun w _ =>
    (mono_int hb hP hQ (fun k => mp p t k+mp r v k) (fun k => mp q u k+mp s w k)).mul (mc p t*mc q u*mc r v*mc s w)).cg (fun y => ?_) ?_
  --> y : Config 2
  --> ⊢ ∑ i ∈ range (mn p), ∑ i_1 ∈ range (mn q), ∑ i_2 ∈ range (mn r), ∑ i_3 ∈ range (mn s), mc p i * mc q i_1 * mc r i_2 * mc s i_3 * (rexp (-b * ‖y 0 - y 1‖ ^ 2) * (gto (A + C) 0 (fun k => mp p i ↑k + mp r i_2 ↑k) (y 0) * gto (B + D) 0 (fun k => mp q i_1 ↑k + mp s i_3 ↑k) (y 1))) = …
  · have e (c a x) : GH c a x = _ := mul_sum _ _ _
    --> e : ∀ (c : ℕ) (a : ℝ) (x : Space), GH c a x = ∑ i ∈ range (mn c), rexp (-a * ‖x‖ ^ 2) * (mc c i * (x.ofLp 0 ^ mp c i 0 * x.ofLp 1 ^ mp c i 1 * x.ofLp 2 ^ mp c i 2))
    rw [e,e,e,e,sum4]; sc; sc; sc; sc
    --> x✝⁶ : x✝⁷ ∈ range (mn p);  x✝⁴ : x✝⁵ ∈ range (mn q);  x✝² : x✝³ ∈ range (mn r)
    --> x✝ : x✝¹ ∈ range (mn s)  ⊢ (long)
    simp only [gto,Fin.prod_univ_three,sub_zero,PiLp.zero_apply,neg_add,add_mul,exp_add,Fin.val_zero,Fin.val_one,Fin.val_two]; ring
  --> ⊢ ∑ i ∈ range (mn p), ∑ i_1 ∈ range (mn q), ∑ i_2 ∈ range (mn r), ∑ i_3 ∈ range (mn s), mc p i * mc q i_1 * mc r i_2 * mc s i_3 * ∏ k, l2 b (A + C) (B + D) (mp p i ↑k + mp r i_2 ↑k) (mp q i_1 ↑k + mp s i_3 ↑k) = ∑ K ∈ range 5, …
  · simp only [ang,sum_mul]; symm
    rw [sum_comm]; refine sum_congr rfl fun t ht => ?_
    --> t : ℕ;  ht : t ∈ range (mn p)  ⊢ (long)
    rw [sum_comm]; refine sum_congr rfl fun u hu => ?_
    --> u : ℕ;  hu : u ∈ range (mn q)  ⊢ (long)
    rw [sum_comm]; refine sum_congr rfl fun v hv => ?_
    --> v : ℕ;  hv : v ∈ range (mn r)
    --> ⊢ ∑ x ∈ range 5, ∑ i ∈ range (mn s), mc p t * mc q u * mc r v * mc s i * c3 x (mp p t 0 + mp r v 0) (mp p t 1 + mp r v 1) (mp p t 2 + mp r v 2) (mp q u 0 + mp s i 0) (mp q u 1 + mp s i 1) (mp q u 2 + mp s i 2) * rk b (A + C) (B + D) (lc p + lc r) (lc q + lc s) x = ∑ i ∈ range (mn s), mc p t * mc q u * mc r v * mc s i * ∏ k, l2 b (A + C) (B + D) (mp p t ↑k + mp r v ↑k) (mp q u ↑k + mp s i ↑k)
    rw [sum_comm]; refine sum_congr rfl fun w hw => ?_
    --> w : ℕ;  hw : w ∈ range (mn s)
    --> ⊢ ∑ x ∈ range 5, mc p t * mc q u * mc r v * mc s w * c3 x (mp p t 0 + mp r v 0) (mp p t 1 + mp r v 1) (mp p t 2 + mp r v 2) (mp q u 0 + mp s w 0) (mp q u 1 + mp s w 1) (mp q u 2 + mp s w 2) * … = mc p t * mc q u * mc r v * mc s w * ∏ k, l2 b (A + C) (B + D) (mp p t ↑k + mp r v ↑k) (mp q u ↑k + mp s w ↑k)
    have := deg p hp t (mem_range.1 ht); have := deg q hq u (mem_range.1 hu)
    --> this✝ : mp p t 0 + mp p t 1 + mp p t 2 = lc p;  this : mp q u 0 + mp q u 1 + mp q u 2 = lc q
    have := deg r hr v (mem_range.1 hv); have := deg s hs w (mem_range.1 hw)
    --> this✝ : mp r v 0 + mp r v 1 + mp r v 2 = lc r;  this : mp s w 0 + mp s w 1 + mp s w 2 = lc s
    have := lc_le q; have := lc_le s
    --> this✝ : lc q ≤ 4;  this : lc s ≤ 4
    simp only [Fin.prod_univ_three,Fin.val_zero,Fin.val_one,Fin.val_two]
    --> ⊢ … = mc p t * mc q u * mc r v * mc s w * (l2 b (A + C) (B + D) (mp p t 0 + mp r v 0) (mp q u 0 + mp s w 0) * l2 b (A + C) (B + D) (mp p t 1 + mp r v 1) (mp q u 1 + mp s w 1) * l2 b (A + C) (B + D) (mp p t 2 + mp r v 2) (mp q u 2 + mp s w 2))
    rw [l2_prod _ _ _ _ _ _ (by omega),mul_sum]; sc
    --> x✝ : x✝¹ ∈ range 5  ⊢ (long)
    rw [mul_assoc]; congr 3 <;> omega
end My
end
end

-- Module Pair
def Pair.Facts : Prop :=
  (∀ «z» : ℕ, «z» < (4 : ℕ) → (∀ «s» : ℕ, «s» < (Numerics.«nS» «z») → (((Numerics.«sl» «z» «s») < (5 : ℕ)) ∧ (((Numerics.«nT» «z» (Numerics.«sl» «z» «s»)) ≤ (Numerics.«nE» «z» (Numerics.«sl» «z» «s»))) ∧ ((∀ «e» : ℕ, «e» < (Numerics.«nE» «z» (Numerics.«sl» «z» «s»)) → ((«e» … (the rest restates the numerics in Lean)
section

end

-- Module Sos
def Sos.Facts : Prop :=
  (∀ «p» : ℕ, «p» < (25 : ℕ) → (∀ «q» : ℕ, «q» < (25 : ℕ) → (∀ «r» : ℕ, «r» < (25 : ℕ) → (∀ «s» : ℕ, «s» < (25 : ℕ) → (∀ «t» : ℕ, «t» < (4 : ℕ) → (∀ «n» : ℕ, «n» < (16 : ℕ) → ((|((Numerics.«PIc» «t» «n» «p» «q» «r» «s») - (∑ «m» ∈ Finset.range (16 : ℕ), ((Numerics.«w6» … (the rest restates the numerics in Lean)
section

end

-- Module SosP
section
noncomputable section
namespace My
open QM Numerics Finset Real
set_option maxHeartbeats 1000000
abbrev T4 := ℕ → ℕ → ℕ → ℕ → ℝ
def S4 (n : ℕ) (F : T4) := ∑ p ∈ range n, ∑ q ∈ range n, ∑ r ∈ range n, ∑ s ∈ range n, F p q r s
lemma sw1 (n F) : S4 n F = S4 n fun p q r s => F q p r s := sum_comm
lemma sw2 (n F) : S4 n F = S4 n fun p q r s => F p r q s := by sc; exact sum_comm
lemma sw3 (n F) : S4 n F = S4 n fun p q r s => F p q s r := by sc; sc; exact sum_comm
lemma S4_sum (n) (I : Finset ℕ) (F : ℕ → T4) : S4 n (fun p q r s => ∑ j ∈ I, F j p q r s) = ∑ j ∈ I, S4 n (F j) := by
  unfold S4; symm; iterate 3 (rw [sum_comm]; sc)
  exact sum_comm
lemma abs_sum {n : ℕ} {f : ℕ → ℝ} {c : ℝ} (h : ∀ i < n, |f i| ≤ c) : |∑ i ∈ range n, f i| ≤ n*c :=
  (abs_sum_le_sum_abs _ _).trans ((sum_le_sum fun i a => h i (mem_range.1 a)).trans (by simp))
def EE (z u j p q : ℕ) := if pos z (blk u) (sh z p) (sh z q) = j then CG u (ch z p) (ch z q) else 0
def EXg (z : ℕ) (X : ℕ → ℕ → ℕ → ℝ) : T4 := fun p q r s => ∑ b ∈ range 16,
  (if pos z b (sh z p) (sh z q) < nB z b ∧ pos z b (sh z r) (sh z s) < nB z b then X b (pos z b (sh z p) (sh z q)) (pos z b (sh z r) (sh z s)) else 0)*PI b (ch z p) (ch z q) (ch z r) (ch z s)
def Phi (z X) (F : T4) := S4 (nM z) fun p q r s => EXg z X p q r s*F p q r s
def vecE {V : Type*} [AddCommGroup V] [Module ℝ V] (z) (v : ℕ → ℕ → V) (u j) := ∑ p ∈ range (nM z), ∑ q ∈ range (nM z), EE z u j p q • v p q
lemma EXg_eq (H : Pair.Facts) (z X p q r s) : EXg z X p q r s = ∑ u ∈ range 144, ∑ j ∈ range (nB z (blk u)), ∑ k ∈ range (nB z (blk u)), X (blk u) j k*EE z u j p q*EE z u k r s := by
  simp only [EXg,PI,mul_sum]; rw [sum_comm]; refine sum_congr rfl fun u hu => ?_
  --> u : ℕ;  hu : u ∈ range 144
  --> ⊢ (∑ x ∈ range 16, (if pos z x (sh z p) (sh z q) < nB z x ∧ pos z x (sh z r) (sh z s) < nB z x then X x (pos z x (sh z p) (sh z q)) (pos z x (sh z r) (sh z s)) else 0) * if blk u = x then CG u (ch z p) (ch z q) * CG u (ch z r) (ch z s) else 0) = …
  have := H.2.2.2.2.2.1 u (mem_range.1 hu)
  --> this : blk u < 16
  rw [sum_eq_single_of_mem (blk u) (mem_range.2 this) fun b _ h => by simp [h.symm]]
  --> ⊢ ((if pos z (blk u) (sh z p) (sh z q) < nB z (blk u) ∧ pos z (blk u) (sh z r) (sh z s) < nB z (blk u) then X (blk u) (pos z (blk u) (sh z p) (sh z q)) (pos z (blk u) (sh z r) (sh z s)) else 0) * if blk u = blk u then … else 0) = …
  by_cases a : pos z (blk u) (sh z p) (sh z q) < nB z (blk u) <;> by_cases b : pos z (blk u) (sh z r) (sh z s) < nB z (blk u) <;> simp [EE,a,b,mul_assoc]
lemma Phi_inner (H : Pair.Facts) {V : Type*} [SeminormedAddCommGroup V] [InnerProductSpace ℝ V] (z X) (v : ℕ → ℕ → V) :
    Phi z X (fun p q r s => inner ℝ (v p q) (v r s)) = ∑ u ∈ range 144, ∑ j ∈ range (nB z (blk u)), ∑ k ∈ range (nB z (blk u)), X (blk u) j k*inner ℝ (vecE z v u j) (vecE z v u k) := by
  simp only [Phi,EXg_eq H,sum_mul,S4_sum]; sc; sc; sc
  --> x✝⁴ : x✝⁵ ∈ range 144;  x✝² : x✝³ ∈ range (nB z (blk x✝⁵));  x✝ : x✝¹ ∈ range (nB z (blk x✝⁵))
  --> ⊢ (S4 (nM z) fun p q r s => X (blk x✝⁵) x✝³ x✝¹ * EE z x✝⁵ x✝³ p q * EE z x✝⁵ x✝¹ r s * inner ℝ (v p q) (v r s)) = X (blk x✝⁵) x✝³ x✝¹ * inner ℝ (vecE z v x✝⁵ x✝³) (vecE z v x✝⁵ x✝¹)
  simp only [vecE,sum_inner]; simp only [inner_sum,mul_sum,S4,real_inner_smul_left,real_inner_smul_right]; /-> ⊢ ∑ x ∈ range (nM z), ∑ x_1 ∈ range (nM z), ∑ x_2 ∈ range (nM z), ∑ x_3 ∈ range (nM z), X (blk x✝⁵) x✝³ x✝¹ * EE z x✝⁵ x✝³ x x_1 * EE z x✝⁵ x✝¹ x_2 x_3 * inner ℝ (v x x_1) (v x_2 x_3) = ∑ x ∈ range (nM z), ∑ x_1 ∈ range (nM z), ∑ x_2 ∈ range (nM z), ∑ i ∈ range (nM z), X (blk x✝⁵) x✝³ x✝¹ * (EE z x✝⁵ x✝¹ x_2 i * (EE z x✝⁵ x✝³ x x_1 * inner ℝ (v x x_1) (v x_2 i))) -/ sring
lemma Phi_nn (H : Pair.Facts) {z X} (h : ∀ b < 16, psd (nB z b) (X b)) (v : ℕ → ℕ → Fock) : 0 ≤ Phi z X (fun p q r s => inner ℝ (v p q) (v r s)) := by
  rw [Phi_inner H]; /-> ⊢ 0 ≤ ∑ u ∈ range 144, ∑ j ∈ range (nB z (blk u)), ∑ k ∈ range (nB z (blk u)), X (blk u) j k * inner ℝ (vecE z v u j) (vecE z v u k) -/ exact sum_nonneg fun u hu => Fock.sum_inner_nonneg (h _ (H.2.2.2.2.2.1 u (mem_range.1 hu))) _
def Gram (F : T4) := Pair.Facts → ∀ z X, (∀ b < 16, psd (nB z b) (X b)) → 0 ≤ Phi z X F
lemma gram0 (v : ℕ → ℕ → Fock) : Gram fun p q r s => inner ℝ (v p q) (v r s) := fun H _ _ h => Phi_nn H h v
lemma Gram.cg {F G} (h : Gram F) (e : ∀ p q r s, F p q r s = G p q r s) : Gram G := by
  rwa [← show F = G by ext; /-> x✝³ x✝² x✝¹ x✝ : ℕ  ⊢ F x✝³ x✝² x✝¹ x✝ = G x✝³ x✝² x✝¹ x✝ -/ apply e]
lemma Gram.add {F G} (a : Gram F) (b : Gram G) : Gram fun p q r s => F p q r s+G p q r s := fun H z X h => by
  --> ⊢ 0 ≤ Phi z X fun p q r s => F p q r s + G p q r s
  simpa only [Phi,S4,mul_add,sum_add_distrib] using add_nonneg (a H z X h) (b H z X h)
lemma Gram.half {F} (a : Gram F) : Gram fun p q r s => F p q r s/2 := fun H z X h => by
  --> ⊢ 0 ≤ Phi z X fun p q r s => F p q r s / 2
  simpa only [Phi,S4,← mul_div_assoc,← sum_div] using div_nonneg (a H z X h) zero_le_two
section
open SpinOrbitals (δ)
variable {σ cnt : ℕ → ℕ} (m : SpinOrbitals σ cnt)
def g1 (p q : ℕ) := m.γ (2*p) (2*q)+m.γ (2*p+1) (2*q+1)
def D2 : T4 := fun p q r s => m.Γ (2*p) (2*q) (2*r) (2*s)+m.Γ (2*p) (2*q+1) (2*r) (2*s+1)+(m.Γ (2*p+1) (2*q) (2*r+1) (2*s)+m.Γ (2*p+1) (2*q+1) (2*r+1) (2*s+1))
lemma d00 (p q) : δ (2*p) (2*q) = δ p q := by simp [δ]
lemma d11 (p q) : δ (2*p+1) (2*q+1) = δ p q := by simp [δ]
lemma d01 (p q) : δ (2*p) (2*q+1) = 0 := if_neg (by omega)
lemma d10 (p q) : δ (2*p+1) (2*q) = 0 := if_neg (by omega)
lemma gram4 (v : ℕ → ℕ → Fock) : Gram fun p q r s => inner ℝ (v (2*p) (2*q)) (v (2*r) (2*s))+inner ℝ (v (2*p) (2*q+1)) (v (2*r) (2*s+1))+(inner ℝ (v (2*p+1) (2*q)) (v (2*r+1) (2*s))+inner ℝ (v (2*p+1) (2*q+1)) (v (2*r+1) (2*s+1))) :=
  ((gram0 _).add (gram0 _)).add ((gram0 _).add (gram0 _))
lemma gramP : Gram (D2 m) := gram4 fun p q => m.a q (m.a p m.Ψ)
lemma gramQ : Gram fun p q r s => D2 m p q r s+δ p r*(δ q s*4)-δ p s*(δ q r*2)-δ p r*(2*g1 m q s)-δ q s*(2*g1 m p r)+δ p s*g1 m q r+δ q r*g1 m p s :=
  (gram4 fun p q => m.c p (m.c q m.Ψ)).cg fun p q r s => by
    have e (p q) : g1 m p q = m.γ (2*q) (2*p)+m.γ (2*q+1) (2*p+1) := congrArg₂ (·+·) (m.γ_comm _ _) (m.γ_comm _ _)
    simp only [m.Q,d00,d11,d01,d10,e,D2,m.Γ_comm (2*r),m.Γ_comm (2*r+1)]; ring
lemma gramS (c : ℕ → ℕ → ℝ) : Gram fun p q r s => D2 m p s q r+δ q s*g1 m p r-c r s*(g1 m p q-c p q/2)-c p q*(g1 m r s-c r s/2) :=
  (gram0 fun p q => m.c (2*q) (m.a (2*p) m.Ψ)+m.c (2*q+1) (m.a (2*p+1) m.Ψ)-c p q • m.Ψ).cg fun p q r s => by
    --> ⊢ inner ℝ ((m.c (2 * q)) ((m.a (2 * p)) m.Ψ) + (m.c (2 * q + 1)) ((m.a (2 * p + 1)) m.Ψ) - c p q • m.Ψ) ((m.c (2 * s)) ((m.a (2 * r)) m.Ψ) + (m.c (2 * s + 1)) ((m.a (2 * r + 1)) m.Ψ) - c r s • m.Ψ) = D2 m p s q r + δ q s * g1 m p r - c r s * (g1 m p q - c p q / 2) - c p q * (g1 m r s - c r s / 2)
    have a (p q) : inner ℝ (m.c q (m.a p m.Ψ)) m.Ψ = m.γ p q := m.adjoint _ _ _
    have b (p q) : inner ℝ m.Ψ (m.c q (m.a p m.Ψ)) = m.γ p q := by rw [real_inner_comm,a]
    have G (p q r s) := (m.G p q r s).trans (congrArg _ (m.Γ_swap_right p s r q))
    --> G : ∀ (p q r s : ℕ), inner ℝ ((m.c q) ((m.a p) m.Ψ)) ((m.c s) ((m.a r) m.Ψ)) = δ q s * m.γ p r - -m.Γ p s q r
    simp only [inner_sub_left,inner_sub_right,inner_add_left,inner_add_right,real_inner_smul_left,real_inner_smul_right,a,b,G,m.normal,d00,d11,d01,d10,g1,D2]; ring
lemma gramT : Gram fun p q r s => δ q s*(3/2*g1 m p r)-(D2 m p s r q+D2 m p s q r/2) :=
  (((gram0 fun p q => m.c (2*q) (m.a (2*p) m.Ψ)-m.c (2*q+1) (m.a (2*p+1) m.Ψ)).half.add (gram0 fun p q => m.c (2*q+1) (m.a (2*p) m.Ψ))).add (gram0 fun p q => m.c (2*q) (m.a (2*p+1) m.Ψ))).cg fun p q r s => by
    --> ⊢ inner ℝ ((m.c (2 * q)) ((m.a (2 * p)) m.Ψ) - (m.c (2 * q + 1)) ((m.a (2 * p + 1)) m.Ψ)) ((m.c (2 * s)) ((m.a (2 * r)) m.Ψ) - (m.c (2 * s + 1)) ((m.a (2 * r + 1)) m.Ψ)) / 2 + inner ℝ ((m.c (2 * q + 1)) ((m.a (2 * p)) m.Ψ)) ((m.c (2 * s + 1)) ((m.a (2 * r)) m.Ψ)) + inner ℝ ((m.c (2 * q)) ((m.a (2 * p + 1)) m.Ψ)) ((m.c (2 * s)) ((m.a (2 * r + 1)) m.Ψ)) = δ q s * (3 / 2 * g1 m p r) - (D2 m p s r q + D2 m p s q r / 2)
    simp only [inner_sub_left,inner_sub_right,m.G,d00,d11,d01,d10,g1,D2,m.Γ_swap_right _ _ (2*q),m.Γ_swap_right _ _ (2*q+1)]; ring
lemma D2_ex (p q r s) : D2 m p q r s = D2 m q p s r := by
  have e (p q r s) : m.Γ p q r s = m.Γ q p s r := by rw [m.Γ_swap_left,m.Γ_swap_right,neg_neg]
  exact congrArg₂ _ (congrArg₂ _ (e ..) (e ..)) (congrArg₂ _ (e ..) (e ..)) |>.trans (by unfold D2; /-> ⊢ m.Γ (2 * q) (2 * p) (2 * s) (2 * r) + m.Γ (2 * q + 1) (2 * p) (2 * s + 1) (2 * r) + (m.Γ (2 * q) (2 * p + 1) (2 * s) (2 * r + 1) + m.Γ (2 * q + 1) (2 * p + 1) (2 * s + 1) (2 * r + 1)) = m.Γ (2 * q) (2 * p) (2 * s) (2 * r) + m.Γ (2 * q) (2 * p + 1) (2 * s) (2 * r + 1) + (m.Γ (2 * q + 1) (2 * p) (2 * s + 1) (2 * r) + m.Γ (2 * q + 1) (2 * p + 1) (2 * s + 1) (2 * r + 1)) -/ ring)
lemma D2_le (p q r s) : |D2 m p q r s| ≤ 4 := …  -- left out, as it's much like another proof
lemma recouple (H : Pair.Facts) (K : Sos.Facts) {i} (hi : i < 8) (D : T4) (ex : ∀ p q r s, D p q r s = D q p s r) (le : ∀ p q r s, |D p q r s| ≤ 4) :
    Phi (i%4) (XX i 2) (fun p q r s => D p s q r)-Phi (i%4) (XX i 3) (fun p q r s => D p s r q+D p s q r/2) ≤ Phi (i%4) (Zb i) D+0.000000001 := by
  have hz : i%4 < 4 := by omega
  let C (t) : T4 := fun p q r s => ∑ n ∈ range 16, Xc i t n (sh (i%4) p) (sh (i%4) q) (sh (i%4) r) (sh (i%4) s)*PIc t n (ch (i%4) p) (ch (i%4) q) (ch (i%4) r) (ch (i%4) s)
  have xb (t) (ht : t < 4) (n) (hn : n < 16) (p q r s) : |Xt i t n p q r s| ≤ 1000000 := by
    unfold Xt; split_ifs with h
    --> h : pos (i % 4) n p q < nB (i % 4) n ∧ pos (i % 4) n r s < nB (i % 4) n
    --> ⊢ |XX i t n (pos (i % 4) n p q) (pos (i % 4) n r s)| ≤ 1000000
    exacts [(K.2.2.1 i hi t ht n hn).1 _ h.1 _ h.2, by simp]
  have xc (t n) (hn : n < 16) (p q r s) : |Xc i t n p q r s| ≤ 1000000 := by
    have a := xb 2 (by omega) n hn; have b := xb 3 (by omega) n hn
    --> a : ∀ (p q r s : ℕ), |Xt i 2 n p q r s| ≤ 1000000;  b : ∀ (p q r s : ℕ), |Xt i 3 n p q r s| ≤ 1000000
    unfold Xc; split_ifs
    --> h✝ : t = 0  ⊢ |Xt i 2 n p r s q / 2 - Xt i 3 n p r s q / 4| ≤ 1000000
    iterate 2 (grw [abs_sub,abs_div,abs_div,a,b]; norm_num)
    --> h✝² : ¬t = 0;  h✝¹ : ¬t = 1;  h✝ : t = 2  ⊢ |-Xt i 3 n p s r q / 2| ≤ 1000000
    iterate 2 (grw [abs_div,abs_neg,b]; norm_num)
  have err : |S4 (nM (i%4)) fun p q r s => (∑ t ∈ range 4, C t p q r s-EXg (i%4) (Zb i) p q r s)*D p q r s| ≤ nM (i%4)*(nM (i%4)*(nM (i%4)*(nM (i%4)*((4:ℕ)*((16:ℕ)*(1000000*(1/10^28)))*4)))) := by
    refine abs_sum fun p hp => abs_sum fun q hq => abs_sum fun r hr => abs_sum fun s hs => ?_
    --> p : ℕ;  hp : p < nM (i % 4);  q : ℕ;  hq : q < nM (i % 4);  r : ℕ;  hr : r < nM (i % 4);  s : ℕ
    --> hs : s < nM (i % 4)  ⊢ |(fun p q r s => …) p q r s| ≤ … * 4
    obtain ⟨-,-,p1,p2,p3⟩ := H.2.2.1 _ hz p hp
    --> p1 : ch (i % 4) p < 25;  p2 : lc (ch (i % 4) p) = sl (i % 4) (sh (i % 4) p)
    --> p3 : sh (i % 4) p < nS (i % 4)
    obtain ⟨-,-,q1,q2,q3⟩ := H.2.2.1 _ hz q hq
    --> q1 : ch (i % 4) q < 25;  q2 : lc (ch (i % 4) q) = sl (i % 4) (sh (i % 4) q)
    --> q3 : sh (i % 4) q < nS (i % 4)
    obtain ⟨-,-,r1,r2,r3⟩ := H.2.2.1 _ hz r hr
    --> r1 : ch (i % 4) r < 25;  r2 : lc (ch (i % 4) r) = sl (i % 4) (sh (i % 4) r)
    --> r3 : sh (i % 4) r < nS (i % 4)
    obtain ⟨-,-,s1,s2,s3⟩ := H.2.2.1 _ hz s hs
    --> s1 : ch (i % 4) s < 25;  s2 : lc (ch (i % 4) s) = sl (i % 4) (sh (i % 4) s)
    --> s3 : sh (i % 4) s < nS (i % 4)
    have e : EXg (i%4) (Zb i) p q r s = ∑ b ∈ range 16, Zf i b (sh (i%4) p) (sh (i%4) q) (sh (i%4) r) (sh (i%4) s)*PI b (ch (i%4) p) (ch (i%4) q) (ch (i%4) r) (ch (i%4) s) := by
      refine sum_congr rfl fun b hb => ?_
      --> b : ℕ;  hb : b ∈ range 16
      --> ⊢ (if pos (i % 4) b (sh (i % 4) p) (sh (i % 4) q) < nB (i % 4) b ∧ pos (i % 4) b (sh (i % 4) r) (sh (i % 4) s) < nB (i % 4) b then Zb i b (pos (i % 4) b (sh (i % 4) p) (sh (i % 4) q)) (pos (i % 4) b (sh (i % 4) r) (sh (i % 4) s)) else 0) * … = Zf i b (sh (i % 4) p) (sh (i % 4) q) (sh (i % 4) r) (sh (i % 4) s) * PI b (ch (i % 4) p) (ch (i % 4) q) (ch (i % 4) r) (ch (i % 4) s)
      have hb := mem_range.1 hb
      --> hb : b < 16
      split_ifs with h
      --> h : pos (i % 4) b (sh (i % 4) p) (sh (i % 4) q) < nB (i % 4) b ∧ pos (i % 4) b (sh (i % 4) r) (sh (i % 4) s) < nB (i % 4) b
      --> ⊢ Zb i b (pos (i % 4) b (sh (i % 4) p) (sh (i % 4) q)) (pos (i % 4) b (sh (i % 4) r) (sh (i % 4) s)) * PI b (ch (i % 4) p) (ch (i % 4) q) (ch (i % 4) r) (ch (i % 4) s) = Zf i b (sh (i % 4) p) (sh (i % 4) q) (sh (i % 4) r) (sh (i % 4) s) * PI b (ch (i % 4) p) (ch (i % 4) q) (ch (i % 4) r) (ch (i % 4) s)
      · have x := ((H.2.2.2.1 _ hz b hb _ h.1).2.2.2 _ p3 _ q3).resolve_left (by simp)
        --> x : sh (i % 4) p = ma (i % 4) b (pos (i % 4) b (sh (i % 4) p) (sh (i % 4) q)) ∧ sh (i % 4) q = mb (i % 4) b (pos (i % 4) b (sh (i % 4) p) (sh (i % 4) q))
        have y := ((H.2.2.2.1 _ hz b hb _ h.2).2.2.2 _ r3 _ s3).resolve_left (by simp)
        --> y : sh (i % 4) r = ma (i % 4) b (pos (i % 4) b (sh (i % 4) r) (sh (i % 4) s)) ∧ sh (i % 4) s = mb (i % 4) b (pos (i % 4) b (sh (i % 4) r) (sh (i % 4) s))
        rw [Zb,← x.1,← x.2,← y.1,← y.2]
      --> h : ¬(pos (i % 4) b (sh (i % 4) p) (sh (i % 4) q) < nB (i % 4) b ∧ pos (i % 4) b (sh (i % 4) r) (sh (i % 4) s) < nB (i % 4) b)
      --> ⊢ 0 * PI b (ch (i % 4) p) (ch (i % 4) q) (ch (i % 4) r) (ch (i % 4) s) = Zf i b (sh (i % 4) p) (sh (i % 4) q) (sh (i % 4) r) (sh (i % 4) s) * PI b (ch (i % 4) p) (ch (i % 4) q) (ch (i % 4) r) (ch (i % 4) s)
      · rw [PI,sum_eq_zero,mul_zero,mul_zero]
        --> ⊢ ∀ x ∈ range 144, (if blk x = b then CG x (ch (i % 4) p) (ch (i % 4) q) * CG x (ch (i % 4) r) (ch (i % 4) s) else 0) = 0
        intro u hu; split_ifs with e; swap; /-> u : ℕ;  hu : u ∈ range 144;  e : ¬blk u = b  ⊢ 0 = 0 -/ rfl
        --> u : ℕ;  hu : u ∈ range 144;  e : blk u = b
        --> ⊢ CG u (ch (i % 4) p) (ch (i % 4) q) * CG u (ch (i % 4) r) (ch (i % 4) s) = 0
        subst e
        --> hb✝ : blk u ∈ range 16;  hb : blk u < 16
        --> h : ¬(pos (i % 4) (blk u) (sh (i % 4) p) (sh (i % 4) q) < nB (i % 4) (blk u) ∧ pos (i % 4) (blk u) (sh (i % 4) r) (sh (i % 4) s) < nB (i % 4) (blk u))
        rcases K.2.1 _ hz p hp q hq u (mem_range.1 hu) with x | x
        --> x : pos (i % 4) (blk u) (sh (i % 4) p) (sh (i % 4) q) < nB (i % 4) (blk u)
        · rw [(K.2.1 _ hz r hr s hs u (mem_range.1 hu)).resolve_left fun y => h ⟨x,y⟩,mul_zero]
        --> x : CG u (ch (i % 4) p) (ch (i % 4) q) = 0
        · rw [x,zero_mul]
    rw [abs_mul]; refine mul_le_mul ?_ (le ..) (abs_nonneg _) (by positivity)
    --> ⊢ |∑ t ∈ range 4, C t p q r s - EXg (i % 4) (Zb i) p q r s| ≤ ↑4 * (↑16 * (1000000 * (1 / 10 ^ 28)))
    simp only [e,Zf,sum_mul,C]
    rw [sum_comm (s := range 16),← sum_sub_distrib]; refine abs_sum fun t ht => ?_
    --> t : ℕ;  ht : t < 4  ⊢ (long)
    rw [sum_comm,← sum_sub_distrib]; refine abs_sum fun n hn => ?_
    --> n : ℕ;  hn : n < 16  ⊢ (long)
    simp only [mul_assoc,← mul_sum,← mul_sub,abs_mul]
    --> ⊢ |Xc i t n (sh (i % 4) p) (sh (i % 4) q) (sh (i % 4) r) (sh (i % 4) s)| * |PIc t n (ch (i % 4) p) (ch (i % 4) q) (ch (i % 4) r) (ch (i % 4) s) - ∑ i_1 ∈ range 16, w6 (sl (i % 4) (sh (i % 4) p)) (sl (i % 4) (sh (i % 4) q)) (sl (i % 4) (sh (i % 4) r)) (sl (i % 4) (sh (i % 4) s)) t n i_1 * PI i_1 (ch (i % 4) p) (ch (i % 4) q) (ch (i % 4) r) (ch (i % 4) s)| ≤ 1000000 * (1 / 10 ^ 28)
    have := K.1 _ p1 _ q1 _ r1 _ s1 t ht n hn
    --> this : |PIc t n (ch (i % 4) p) (ch (i % 4) q) (ch (i % 4) r) (ch (i % 4) s) - ∑ m ∈ range 16, w6 (lc (ch (i % 4) p)) (lc (ch (i % 4) q)) (lc (ch (i % 4) r)) (lc (ch (i % 4) s)) t n m * PI m (ch (i % 4) p) (ch (i % 4) q) (ch (i % 4) r) (ch (i % 4) s)| ≤ 1 / 10 ^ 28
    rw [p2,q2,r2,s2] at this
    --> this : |… - ∑ m ∈ range 16, w6 (sl (i % 4) (sh (i % 4) p)) (sl (i % 4) (sh (i % 4) q)) (sl (i % 4) (sh (i % 4) r)) (sl (i % 4) (sh (i % 4) s)) t n m * …| ≤ 1 / 10 ^ 28
    exact mul_le_mul (xc t n hn ..) this (abs_nonneg _) (by positivity)
  have M : (nM (i%4) : ℝ) ≤ 200 := by exact_mod_cast (H.2.2.2.2.1 _ hz).1
  have err := (le_abs_self _).trans (err.trans (show _ ≤ (0.000000001:ℝ) by grw [M,M,M,M]; /-> ⊢ 200 * (200 * (200 * (200 * (↑4 * (↑16 * (1000000 * (1 / 10 ^ 28))) * 4)))) ≤ 1e-9 -/ norm_num))
  --> err : (S4 (nM (i % 4)) fun p q r s => (∑ t ∈ range 4, C t p q r s - EXg (i % 4) (Zb i) p q r s) * D p q r s) ≤ 1e-9
  have e : S4 (nM (i%4)) (fun p q r s => (∑ t ∈ range 4, C t p q r s)*D p q r s) = Phi (i%4) (XX i 2) (fun p q r s => D p s q r)-Phi (i%4) (XX i 3) (fun p q r s => D p s r q+D p s q r/2) := by
    simp only [sum_mul]; rw [S4_sum]; simp only [sum_range_succ,sum_range_zero,zero_add]
    --> ⊢ ((((S4 (nM (i % 4)) fun p q r s => C 0 p q r s * D p q r s) + S4 (nM (i % 4)) fun p q r s => C 1 p q r s * D p q r s) + S4 (nM (i % 4)) fun p q r s => C 2 p q r s * D p q r s) + S4 (nM (i % 4)) fun p q r s => C 3 p q r s * D p q r s) = …
    conv_lhs => arg 1; arg 1; arg 1; rw [sw2,sw3]
    --> ⊢ ((((S4 (nM (i % 4)) fun p q r s => C 0 p s q r * D p s q r) + …) + …) + …) = …
    conv_lhs => arg 1; arg 1; arg 2; rw [sw1,sw3,sw2,sw3]
    --> ⊢ (((… + S4 (nM (i % 4)) fun p q r s => C 1 s p r q * D s p r q) + …) + …) = …
    conv_lhs => arg 1; arg 2; rw [sw2,sw3,sw2]
    --> ⊢ ((… + S4 (nM (i % 4)) fun p q r s => C 2 p s r q * D p s r q) + …) = …
    conv_lhs => arg 2; rw [sw1,sw3,sw2,sw3,sw2]
    --> ⊢ (… + S4 (nM (i % 4)) fun p q r s => C 3 s p q r * D s p q r) = …
    simp only [Phi,S4,← sum_add_distrib,← sum_sub_distrib]
    refine sum_congr rfl fun p _ => sum_congr rfl fun q _ => sum_congr rfl fun r _ => sum_congr rfl fun s _ => ?_
    --> p : ℕ;  x✝³ : p ∈ range (nM (i % 4));  q : ℕ;  x✝² : q ∈ range (nM (i % 4));  r : ℕ
    --> x✝¹ : r ∈ range (nM (i % 4));  s : ℕ;  x✝ : s ∈ range (nM (i % 4))
    --> ⊢ C 0 p s q r * D p s q r + C 1 s p r q * D s p r q + C 2 p s r q * D p s r q + C 3 s p q r * D s p q r = EXg (i % 4) (XX i 2) p q r s * D p s q r - EXg (i % 4) (XX i 3) p q r s * (D p s r q + D p s q r / 2)
    simp only [ex s p,C,EXg,sum_mul,← sum_add_distrib,← sum_sub_distrib]; sc
    --> x✝ : x✝¹ ∈ range 16  ⊢ (long)
    simp only [Xc,PIc,Nat.reduceEqDiff,↓reduceIte,Xt]; ring
  rw [← e]
  --> ⊢ (S4 (nM (i % 4)) fun p q r s => (∑ t ∈ range 4, C t p q r s) * D p q r s) ≤ Phi (i % 4) (Zb i) D + 1e-9
  simp only [Phi,S4,sub_mul,sum_sub_distrib] at err ⊢
  --> err : ∑ x ∈ range (nM (i % 4)), ∑ x_1 ∈ range (nM (i % 4)), ∑ x_2 ∈ range (nM (i % 4)), ∑ x_3 ∈ range (nM (i % 4)), (∑ t ∈ range 4, C t x x_1 x_2 x_3) * D x x_1 x_2 x_3 - ∑ x ∈ range (nM (i % 4)), ∑ x_1 ∈ range (nM (i % 4)), ∑ x_2 ∈ range (nM (i % 4)), ∑ x_3 ∈ range (nM (i % 4)), EXg (i % 4) (Zb i) x x_1 x_2 x_3 * D x x_1 x_2 x_3 ≤ 1e-9
  --> ⊢ ∑ x ∈ range (nM (i % 4)), ∑ x_1 ∈ range (nM (i % 4)), ∑ x_2 ∈ range (nM (i % 4)), ∑ x_3 ∈ range (nM (i % 4)), (∑ t ∈ range 4, C t x x_1 x_2 x_3) * D x x_1 x_2 x_3 ≤ ∑ x ∈ range (nM (i % 4)), ∑ x_1 ∈ range (nM (i % 4)), ∑ x_2 ∈ range (nM (i % 4)), ∑ x_3 ∈ range (nM (i % 4)), EXg (i % 4) (Zb i) x x_1 x_2 x_3 * D x x_1 x_2 x_3 + 1e-9
  linarith
lemma sos (H : Pair.Facts) (K : Sos.Facts) {i} (hi : i < 8) :
    H0 i+∑ p ∈ range (nM (i%4)), ∑ q ∈ range (nM (i%4)), Hm i p q*g1 m p q-0.000000001 ≤ Phi (i%4) (Wm i) (D2 m)/2 := by
  have ps (t) (h : t < 4) (n : t ≠ 0) (b) (hb : b < 16) : psd (nB (i%4) b) (XX i t b) := (K.2.2.1 i hi t h b hb).2.resolve_left n
  have P := gramP m H (i%4) _ fun b hb => K.2.2.2.1 b hb i hi
  --> P : 0 ≤ Phi (i % 4) (fun b p q => Wm i b p q / 2 - XX i 1 b p q - Zb i b p q) (D2 m)
  have Q := gramQ m H _ _ (ps 1 (by omega) (by omega))
  --> Q : 0 ≤ Phi (i % 4) (XX i 1) fun p q r s => D2 m p q r s + δ p r * (δ q s * 4) - δ p s * (δ q r * 2) - δ p r * (2 * g1 m q s) - δ q s * (2 * g1 m p r) + δ p s * g1 m q r + δ q r * g1 m p s
  have S := gramS m (cs i) H _ _ (ps 2 (by omega) (by omega))
  --> S : 0 ≤ Phi (i % 4) (XX i 2) fun p q r s => D2 m p s q r + δ q s * g1 m p r - cs i r s * (g1 m p q - cs i p q / 2) - cs i p q * (g1 m r s - cs i r s / 2)
  have T := gramT m H _ _ (ps 3 (by omega) (by omega))
  --> T : 0 ≤ Phi (i % 4) (XX i 3) fun p q r s => δ q s * (3 / 2 * g1 m p r) - (D2 m p s r q + D2 m p s q r / 2)
  have R := recouple H K hi _ (D2_ex m) (D2_le m)
  --> R : ((Phi (i % 4) (XX i 2) fun p q r s => D2 m p s q r) - Phi (i % 4) (XX i 3) fun p q r s => D2 m p s r q + D2 m p s q r / 2) ≤ Phi (i % 4) (Zb i) (D2 m) + 1e-9
  have eP : Phi (i%4) (fun b p q => Wm i b p q/2-XX i 1 b p q-Zb i b p q) (D2 m) = Phi (i%4) (Wm i) (D2 m)/2-Phi (i%4) (XX i 1) (D2 m)-Phi (i%4) (Zb i) (D2 m) := by
    simp only [Phi,S4,EXg,sum_mul,sum_div,← sum_sub_distrib]; sc; sc; sc; sc; sc; /-> x✝⁸ : x✝⁹ ∈ range (nM (i % 4));  x✝⁶ : x✝⁷ ∈ range (nM (i % 4));  x✝⁴ : x✝⁵ ∈ range (nM (i % 4));  x✝² : x✝³ ∈ range (nM (i % 4));  x✝ : x✝¹ ∈ range 16  ⊢ (long) -/ split_ifs <;> ring
  rw [eP] at P
  --> P : 0 ≤ Phi (i % 4) (Wm i) (D2 m) / 2 - Phi (i % 4) (XX i 1) (D2 m) - Phi (i % 4) (Zb i) (D2 m)
  have ad (X) (F G : T4) : Phi (i%4) X (fun p q r s => F p q r s+G p q r s) = Phi (i%4) X F+Phi (i%4) X G := by simp only [Phi,S4,mul_add,sum_add_distrib]
  have sb (X) (F G : T4) : Phi (i%4) X (fun p q r s => F p q r s-G p q r s) = Phi (i%4) X F-Phi (i%4) X G := by simp only [Phi,S4,mul_sub,sum_sub_distrib]
  simp only [ad,sb] at Q S T R
  --> Q : 0 ≤ (((((Phi (i % 4) (XX i 1) (D2 m) + Phi (i % 4) (XX i 1) fun p q r s => δ p r * (δ q s * 4)) - Phi (i % 4) (XX i 1) fun p q r s => δ p s * (δ q r * 2)) - Phi (i % 4) (XX i 1) fun p q r s => δ p r * (2 * g1 m q s)) - Phi (i % 4) (XX i 1) fun p q r s => δ q s * (2 * g1 m p r)) + Phi (i % 4) (XX i 1) fun p q r s => δ p s * g1 m q r) + Phi (i % 4) (XX i 1) fun p q r s => δ q r * g1 m p s
  --> S : 0 ≤ (((Phi (i % 4) (XX i 2) fun p q r s => D2 m p s q r) + Phi (i % 4) (XX i 2) fun p q r s => δ q s * g1 m p r) - Phi (i % 4) (XX i 2) fun p q r s => …) - Phi (i % 4) (XX i 2) fun p q r s => …
  --> T : 0 ≤ (Phi (i % 4) (XX i 3) fun p q r s => δ q s * (3 / 2 * g1 m p r)) - ((Phi (i % 4) (XX i 3) fun p q r s => D2 m p s r q) + Phi (i % 4) (XX i 3) fun p q r s => D2 m p s q r / 2)
  --> R : … - ((Phi (i % 4) (XX i 3) fun p q r s => D2 m p s r q) + Phi (i % 4) (XX i 3) fun p q r s => D2 m p s q r / 2) ≤ Phi (i % 4) (Zb i) (D2 m) + 1e-9
  have ee (t) : EXg (i%4) (XX i t) = EX i t := rfl
  have c : Phi (i%4) (XX i 2) (fun p q r s => cs i r s*(g1 m p q-cs i p q/2))+Phi (i%4) (XX i 2) (fun p q r s => cs i p q*(g1 m r s-cs i r s/2)) = ∑ p ∈ range (nM (i%4)), ∑ q ∈ range (nM (i%4)), Hc i p q*(g1 m p q-cs i p q/2) := by
    unfold Phi
    --> ⊢ ((S4 (nM (i % 4)) fun p q r s => EXg (i % 4) (XX i 2) p q r s * (fun p q r s => …) p q r s) + S4 (nM (i % 4)) fun p q r s => EXg (i % 4) (XX i 2) p q r s * (fun p q r s => …) p q r s) = …
    conv_lhs => arg 2; rw [sw2,sw1,sw3,sw2]
    --> ⊢ (… + S4 (nM (i % 4)) fun p q r s => EXg (i % 4) (XX i 2) r s p q * … r s p q) = …
    simp only [S4,← sum_add_distrib,ee]
    --> ⊢ ∑ x ∈ range (nM (i % 4)), ∑ x_1 ∈ range (nM (i % 4)), ∑ x_2 ∈ range (nM (i % 4)), ∑ x_3 ∈ range (nM (i % 4)), (EX i 2 x x_1 x_2 x_3 * (cs i x_2 x_3 * (g1 m x x_1 - cs i x x_1 / 2)) + EX i 2 x_2 x_3 x x_1 * (cs i x_2 x_3 * (g1 m x x_1 - cs i x x_1 / 2))) = …
    refine sum_congr rfl fun p a => sum_congr rfl fun q b => ?_
    --> p : ℕ;  a : p ∈ range (nM (i % 4));  q : ℕ;  b : q ∈ range (nM (i % 4))
    --> ⊢ ∑ x ∈ range (nM (i % 4)), ∑ x_1 ∈ range (nM (i % 4)), (EX i 2 p q x x_1 * (cs i x x_1 * (g1 m p q - cs i p q / 2)) + EX i 2 x x_1 p q * (cs i x x_1 * (g1 m p q - cs i p q / 2))) = …
    rw [Hc,if_pos ⟨mem_range.1 a,mem_range.1 b⟩]; simp only [sum_mul]; sc; sc
    --> x✝² : x✝³ ∈ range (nM (i % 4));  x✝ : x✝¹ ∈ range (nM (i % 4))
    --> ⊢ EX i 2 p q x✝³ x✝¹ * (cs i x✝³ x✝¹ * (g1 m p q - cs i p q / 2)) + EX i 2 x✝³ x✝¹ p q * (cs i x✝³ x✝¹ * (g1 m p q - cs i p q / 2)) = (if cs i x✝³ x✝¹ = 0 then 0 else cs i x✝³ x✝¹ * (EX i 2 p q x✝³ x✝¹ + EX i 2 x✝³ x✝¹ p q)) * (g1 m p q - cs i p q / 2)
    split_ifs with h
    --> h : cs i x✝³ x✝¹ = 0  ⊢ … = 0 * (g1 m p q - cs i p q / 2)
    · rw [h]; /-> ⊢ EX i 2 p q x✝³ x✝¹ * (0 * (g1 m p q - cs i p q / 2)) + EX i 2 x✝³ x✝¹ p q * (0 * (g1 m p q - cs i p q / 2)) = 0 * (g1 m p q - cs i p q / 2) -/ ring
    --> h : ¬cs i x✝³ x✝¹ = 0  ⊢ … = … * (g1 m p q - cs i p q / 2)
    · ring
  let A (F : ℕ → ℕ → ℕ → ℝ) := ∑ p ∈ range (nM (i%4)), ∑ q ∈ range (nM (i%4)), ∑ r ∈ range (nM (i%4)), F p q r
  have k1 (t) (f : ℕ → ℕ → ℝ) : Phi (i%4) (XX i t) (fun p q r s => δ p r*f q s) = A fun p q r => EX i t r p r q*f p q := by
    rw [Phi,sw1,sw3,sw2]; sc; sc; refine sum_congr rfl fun r h => ?_; /-> x✝² : x✝³ ∈ range (nM (i % 4));  x✝ : x✝¹ ∈ range (nM (i % 4));  r : ℕ;  h : r ∈ range (nM (i % 4))  ⊢ ∑ s ∈ range (nM (i % 4)), (fun p q r s => EXg (i % 4) (XX i t) r p s q * (δ r s * f p q)) x✝³ x✝¹ r s = (fun p q r => EX i t r p r q * f p q) x✝³ x✝¹ r -/ simp [δ,ee,mem_range.1 h]
  have k2 (t) (f : ℕ → ℕ → ℝ) : Phi (i%4) (XX i t) (fun p q r s => δ q s*f p r) = A fun p q r => EX i t p r q r*f p q := by
    rw [Phi,sw2]; sc; sc; refine sum_congr rfl fun r h => ?_; /-> x✝² : x✝³ ∈ range (nM (i % 4));  x✝ : x✝¹ ∈ range (nM (i % 4));  r : ℕ;  h : r ∈ range (nM (i % 4))  ⊢ ∑ s ∈ range (nM (i % 4)), (fun p q r s => EXg (i % 4) (XX i t) p r q s * (δ r s * f p q)) x✝³ x✝¹ r s = (fun p q r => EX i t p r q r * f p q) x✝³ x✝¹ r -/ simp [δ,ee,mem_range.1 h]
  have k3 (t) (f : ℕ → ℕ → ℝ) : Phi (i%4) (XX i t) (fun p q r s => δ p s*f q r) = A fun p q r => EX i t r p q r*f p q := by
    rw [Phi,sw1,sw2]; sc; sc; refine sum_congr rfl fun r h => ?_; /-> x✝² : x✝³ ∈ range (nM (i % 4));  x✝ : x✝¹ ∈ range (nM (i % 4));  r : ℕ;  h : r ∈ range (nM (i % 4))  ⊢ ∑ s ∈ range (nM (i % 4)), (fun p q r s => EXg (i % 4) (XX i t) r p q s * (δ r s * f p q)) x✝³ x✝¹ r s = (fun p q r => EX i t r p q r * f p q) x✝³ x✝¹ r -/ simp [δ,ee,mem_range.1 h]
  have k4 (t) (f : ℕ → ℕ → ℝ) : Phi (i%4) (XX i t) (fun p q r s => δ q r*f p s) = A fun p q r => EX i t p r r q*f p q := by
    rw [Phi,sw3,sw2]; sc; sc; refine sum_congr rfl fun r h => ?_; /-> x✝² : x✝³ ∈ range (nM (i % 4));  x✝ : x✝¹ ∈ range (nM (i % 4));  r : ℕ;  h : r ∈ range (nM (i % 4))  ⊢ ∑ s ∈ range (nM (i % 4)), (fun p q r s => EXg (i % 4) (XX i t) p r s q * (δ r s * f p q)) x✝³ x✝¹ r s = (fun p q r => EX i t p r r q * f p q) x✝³ x✝¹ r -/ simp [δ,ee,mem_range.1 h]
  simp only [k1,k2,k3,k4] at Q S T
  --> Q : 0 ≤ (((((Phi (i % 4) (XX i 1) (D2 m) + A fun p q r => EX i 1 r p r q * (δ p q * 4)) - A fun p q r => EX i 1 r p q r * (δ p q * 2)) - A fun p q r => EX i 1 r p r q * (2 * g1 m p q)) - A fun p q r => EX i 1 p r q r * (2 * g1 m p q)) + A fun p q r => EX i 1 r p q r * g1 m p q) + A fun p q r => EX i 1 p r r q * g1 m p q
  --> S : 0 ≤ ((… + A fun p q r => EX i 2 p r q r * g1 m p q) - …) - …
  --> T : 0 ≤ (A fun p q r => EX i 3 p r q r * (3 / 2 * g1 m p q)) - …
  have c0 : A (fun p q r => EX i 1 r p q r*(δ p q*2))-A (fun p q r => EX i 1 r p r q*(δ p q*4))-∑ p ∈ range (nM (i%4)), ∑ q ∈ range (nM (i%4)), Hc i p q*cs i p q/2 = H0 i := by
    simp only [H0,sum_sub_distrib,A]; congr 2
    --> ⊢ ∑ x ∈ range (nM (i % 4)), ∑ x_1 ∈ range (nM (i % 4)), ∑ x_2 ∈ range (nM (i % 4)), EX i 1 x_2 x x_1 x_2 * (δ x x_1 * 2) = ∑ x ∈ range (nM (i % 4)), ∑ x_1 ∈ range (nM (i % 4)), 2 * EX i 1 x x_1 x_1 x
    all_goals rw [sum_comm_cycle]; sc; refine sum_congr rfl fun r h => ?_; simp [δ,mem_range.1 h]; ring
  have c1 : ∑ p ∈ range (nM (i%4)), ∑ q ∈ range (nM (i%4)), Hm i p q*g1 m p q = ∑ p ∈ range (nM (i%4)), ∑ q ∈ range (nM (i%4)), Hc i p q*(g1 m p q-cs i p q/2)+∑ p ∈ range (nM (i%4)), ∑ q ∈ range (nM (i%4)), Hc i p q*cs i p q/2
      +A (fun p q r => EX i 1 r p r q*(2*g1 m p q))+A (fun p q r => EX i 1 p r q r*(2*g1 m p q))-A (fun p q r => EX i 1 r p q r*g1 m p q)-A (fun p q r => EX i 1 p r r q*g1 m p q)-A (fun p q r => EX i 2 p r q r*g1 m p q)-A (fun p q r => EX i 3 p r q r*(3/2*g1 m p q)) := by
    simp only [A,← sum_add_distrib,← sum_sub_distrib]
    refine sum_congr rfl fun p a => sum_congr rfl fun q b => ?_
    --> p : ℕ;  a : p ∈ range (nM (i % 4));  q : ℕ;  b : q ∈ range (nM (i % 4))
    --> ⊢ Hm i p q * g1 m p q = … + Hc i p q * cs i p q / 2 + ∑ x ∈ range (nM (i % 4)), EX i 1 x p x q * (2 * g1 m p q) + ∑ x ∈ range (nM (i % 4)), EX i 1 p x q x * (2 * g1 m p q) - ∑ x ∈ range (nM (i % 4)), EX i 1 x p q x * g1 m p q - ∑ x ∈ range (nM (i % 4)), EX i 1 p x x q * g1 m p q - ∑ x ∈ range (nM (i % 4)), EX i 2 p x q x * g1 m p q - ∑ x ∈ range (nM (i % 4)), EX i 3 p x q x * (3 / 2 * g1 m p q)
    rw [Hm,if_pos ⟨mem_range.1 a,mem_range.1 b⟩]; simp only [sum_add_distrib,sum_sub_distrib,← sum_mul,← mul_sum]; ring
  linarith
end
end My
end
end

-- Module PairP
section
noncomputable section
namespace My
open QM Numerics Finset Real
set_option maxHeartbeats 1000000
macro "srin" : tactic => `(tactic| ((repeat' sc) <;> ring))
def orb (z p : ℕ) (x : Space) := rf z (ol z p) (oa z p) ‖x‖*solidHarmonic (ol z p) (ok z p-ol z p) x
def ut (z s c : ℕ) (x : Space) := ∑ e ∈ range (nT z (sl z s)), sC z s e*GH c (ex z (sl z s) e) x
lemma rq_eq {b P Q : ℝ} {I J K : ℕ} (hb : 0 ≤ b) (hP : 0 < P) (hQ : 0 < Q) (h : (I+J)%2 = 0 ∧ 2*K ≤ J) : rq b P Q I J K = rr b P Q I J (2*K) := by
  have e (x : ℝ) (hx : 0 ≤ x) (n : ℕ) : √x^(2*n+1) = x^n*√x := by rw [pow_succ,pow_mul,sq_sqrt hx]
  simp only [rq,rr]
  --> ⊢ (b / (Q + b)) ^ (J - 2 * K) / ((Q + b) ^ (K + 1) * (P + Q * (b / (Q + b))) ^ ((I + J) / 2 - K + 1) * √((Q + b) * (P + Q * (b / (Q + b))))) = (b / (Q + b)) ^ (J - 2 * K) / (√(Q + b) ^ (2 * K + 3) * √(P + Q * (b / (Q + b))) ^ (I + (J - 2 * K) + 3))
  rw [show I+(J-2*K)+3 = 2*((I+J)/2-K+1)+1 by omega,show 2*K+3 = 2*(K+1)+1 by omega,e _ (by positivity),e _ (by positivity),sqrt_mul (by positivity)]
  --> ⊢ (b / (Q + b)) ^ (J - 2 * K) / (… * (√(Q + b) * √(P + Q * (b / (Q + b))))) = (b / (Q + b)) ^ (J - 2 * K) / ((Q + b) ^ (K + 1) * √(Q + b) * ((P + Q * (b / (Q + b))) ^ ((I + J) / 2 - K + 1) * √(P + Q * (b / (Q + b)))))
  congr 1; /-> ⊢ … * … = (Q + b) ^ (K + 1) * √(Q + b) * … -/ ac_rfl
lemma Ah_eq (a b c d K u v) : Ah a b c d K u v = ∑ p ∈ range (2*a+1), ∑ q ∈ range (2*b+1), CG u (a*a+p) (b*b+q)*∑ r ∈ range (2*c+1), ∑ s ∈ range (2*d+1), CG v (c*c+r) (d*d+s)*ang (a*a+p) (b*b+q) (c*c+r) (d*d+s) K := by
  have e (x y : ℝ) : (if x = 0 then 0 else x*y) = x*y := by simp +contextual
  have k {u a b} (h : cgn u a b = 0) (F : ℕ → ℕ → ℝ) : ∑ p ∈ range (2*a+1), ∑ q ∈ range (2*b+1), CG u (a*a+p) (b*b+q)*F p q = 0 :=
    sum_eq_zero fun p hp => sum_eq_zero fun q hq => by
      --> h : cgn u a b = 0;  F : ℕ → ℕ → ℝ;  p : ℕ;  hp : p ∈ range (2 * a + 1);  q : ℕ
      --> hq : q ∈ range (2 * b + 1)  ⊢ CG u (a * a + p) (b * b + q) * F p q = 0
      unfold cgn at h
      --> h : ∑ p ∈ range (2 * a + 1), ∑ q ∈ range (2 * b + 1), |CG u (a * a + p) (b * b + q)| = 0
      have h1 := (sum_eq_zero_iff_of_nonneg (by intros; positivity)).1 h p hp
      --> h1 : ∑ q ∈ range (2 * b + 1), |CG u (a * a + p) (b * b + q)| = 0
      rw [abs_eq_zero.1 ((sum_eq_zero_iff_of_nonneg (by intros; positivity)).1 h1 q hq),zero_mul]
  simp only [Ah,e]; split_ifs with h
  --> h : cgn u a b = 0 ∨ cgn v c d = 0
  --> ⊢ 0 = ∑ x ∈ range (2 * a + 1), ∑ x_1 ∈ range (2 * b + 1), CG u (a * a + x) (b * b + x_1) * ∑ x_2 ∈ range (2 * c + 1), ∑ x_3 ∈ range (2 * d + 1), CG v (c * c + x_2) (d * d + x_3) * ang (a * a + x) (b * b + x_1) (c * c + x_2) (d * d + x_3) K
  · rcases h with h | h <;> simp only [k h,mul_zero,sum_const_zero]
  --> h : ¬(cgn u a b = 0 ∨ cgn v c d = 0)  ⊢ (long)
  · rfl
def YY (z : ℕ) (r : ℝ) := ∑ n ∈ range 27, yc z n*exp (-yb n*r^2)
def FF (z u j : ℕ) (y : Config 2) : ℝ := vecE z (fun p q => ut z (sh z p) (ch z p) (y 0)*ut z (sh z q) (ch z q) (y 1)) u j
variable (H : Pair.Facts) {z : ℕ} (hz : z < 4)
include H hz
lemma orb_ut {p} (hp : p < nM z) (x) : orb z p x = cut (rT z) ‖x‖*ut z (sh z p) (ch z p) x := by
  obtain ⟨a,b,-,-,c⟩ := H.2.2.1 z hz p hp
  --> a : so z (sh z p) ≤ p;  b : p < so z (sh z p) + (2 * sl z (sh z p) + 1);  c : sh z p < nS z
  have k : p-so z (sh z p) < 2*sl z (sh z p)+1 := by omega
  have := H.2.1 z hz _ c _ k
  --> this : so z (sh z p) + (p - so z (sh z p)) < nM z ∧ sh z (so z (sh z p) + (p - so z (sh z p))) = sh z p ∧ ol z (so z (sh z p) + (p - so z (sh z p))) = sl z (sh z p) ∧ oa z (so z (sh z p) + (p - so z (sh z p))) = sa z (sh z p) ∧ ok z (so z (sh z p) + (p - so z (sh z p))) = p - so z (sh z p) ∧ ch z (so z (sh z p) + (p - so z (sh z p))) = sl z (sh z p) * sl z (sh z p) + (p - so z (sh z p))
  rw [Nat.add_sub_cancel' a] at this
  --> this : p < nM z ∧ sh z p = sh z p ∧ ol z p = sl z (sh z p) ∧ oa z p = sa z (sh z p) ∧ ok z p = p - so z (sh z p) ∧ ch z p = …
  obtain ⟨-,-,e1,e2,e3,e4⟩ := this
  --> e1 : ol z p = sl z (sh z p);  e2 : oa z p = sa z (sh z p);  e3 : ok z p = p - so z (sh z p)
  --> e4 : ch z p = sl z (sh z p) * sl z (sh z p) + (p - so z (sh z p))
  obtain ⟨l,n,f,g⟩ := H.1 z hz _ c
  --> l : sl z (sh z p) < 5;  n : nT z (sl z (sh z p)) ≤ nE z (sl z (sh z p))
  --> f : ∀ e < nE z (sl z (sh z p)), e < nT z (sl z (sh z p)) ∨ sC z (sh z p) e = 0
  --> g : ∀ e < nT z (sl z (sh z p)), rho z (sl z (sh z p)) e = rT z ∧ pb z (sl z (sh z p)) + e < nP z ∧ pl z (pb z (sl z (sh z p)) + e) = sl z (sh z p) ∧ pe z (pb z (sl z (sh z p)) + e) = e
  rw [orb,e1,e2,e3,e4,SH_eq l k,rf,← sum_subset (range_mono n),ut,sum_mul,mul_sum]
  --> ⊢ ∑ i ∈ range (nT z (sl z (sh z p))), rC z (sl z (sh z p)) (sa z (sh z p)) i * (cut (rho z (sl z (sh z p)) i) ‖x‖ * rexp (-ex z (sl z (sh z p)) i * ‖x‖ ^ 2)) * SH (sl z (sh z p) * sl z (sh z p) + (p - so z (sh z p))) x = ∑ i ∈ range (nT z (sl z (sh z p))), cut (rT z) ‖x‖ * (sC z (sh z p) i * GH (sl z (sh z p) * sl z (sh z p) + (p - so z (sh z p))) (ex z (sl z (sh z p)) i) x)
  · refine sum_congr rfl fun e he => ?_
    --> e : ℕ;  he : e ∈ range (nT z (sl z (sh z p)))
    --> ⊢ rC z (sl z (sh z p)) (sa z (sh z p)) e * (cut (rho z (sl z (sh z p)) e) ‖x‖ * rexp (-ex z (sl z (sh z p)) e * ‖x‖ ^ 2)) * … = cut (rT z) ‖x‖ * (sC z (sh z p) e * GH … (ex z (sl z (sh z p)) e) x)
    rw [(g e (mem_range.1 he)).1,GH,sC]; /-> ⊢ … * (cut (rT z) ‖x‖ * …) * … = cut (rT z) ‖x‖ * (rC z (sl z (sh z p)) (sa z (sh z p)) e * (rexp (-ex z (sl z (sh z p)) e * ‖x‖ ^ 2) * SH … x)) -/ ring
  --> ⊢ ∀ x_1 ∈ range (nE z (sl z (sh z p))), x_1 ∉ range (nT z (sl z (sh z p))) → rC z (sl z (sh z p)) (sa z (sh z p)) x_1 * (cut (rho z (sl z (sh z p)) x_1) ‖x‖ * rexp (-ex z (sl z (sh z p)) x_1 * ‖x‖ ^ 2)) = 0
  · intro e a b; /-> e : ℕ;  a : e ∈ range (nE z (sl z (sh z p)));  b : e ∉ range (nT z (sl z (sh z p)))  ⊢ rC z (sl z (sh z p)) (sa z (sh z p)) e * (cut (rho z (sl z (sh z p)) e) ‖x‖ * rexp (-ex z (sl z (sh z p)) e * ‖x‖ ^ 2)) = 0 -/ exact mul_eq_zero_of_left ((f e (mem_range.1 a)).resolve_left (by simpa using b)) _
lemma shell_sum {s} (hs : s < nS z) (F : ℕ → ℝ) : ∑ p ∈ range (nM z), (if sh z p = s then F (ch z p) else 0) = ∑ k ∈ range (2*sl z s+1), F (sl z s*sl z s+k) := by
  rw [← sum_filter]; symm
  --> ⊢ ∑ k ∈ range (2 * sl z s + 1), F (sl z s * sl z s + k) = ∑ a ∈ range (nM z) with sh z a = s, F (ch z a)
  have h := fun k hk => H.2.1 z hz s hs k (mem_range.1 hk)
  --> h : ∀ k ∈ range (2 * sl z s + 1), so z s + k < nM z ∧ sh z (so z s + k) = s ∧ ol z (so z s + k) = sl z s ∧ oa z (so z s + k) = sa z s ∧ ok z (so z s + k) = k ∧ ch z (so z s + k) = sl z s * sl z s + k
  refine sum_bij (fun k _ => so z s+k) (fun k a => by simp [(h k a).1,(h k a).2.1]) (by intros; omega) (fun p a => ?_) (fun k a => by rw [(h k a).2.2.2.2.2])
  --> p : ℕ;  a : p ∈ {a ∈ range (nM z) | sh z a = s}
  --> ⊢ ∃ a, ∃ (_ : a ∈ range (2 * sl z s + 1)), so z s + a = p
  simp only [mem_filter,mem_range] at a
  --> a : p < nM z ∧ sh z p = s
  obtain ⟨x,y,-⟩ := H.2.2.1 z hz p a.1
  --> x : so z (sh z p) ≤ p;  y : p < so z (sh z p) + (2 * sl z (sh z p) + 1)
  rw [a.2] at x y
  --> x : so z s ≤ p;  y : p < so z s + (2 * sl z s + 1)
  exact ⟨p-so z s, mem_range.2 (by omega), by omega⟩
lemma FF_eq {u j} (hu : u < 144) (hj : j < nB z (blk u)) (y) : FF z u j y =
    let s := ma z (blk u) j; let t := mb z (blk u) j
    ∑ a ∈ range (2*sl z s+1), ∑ b ∈ range (2*sl z t+1), CG u (sl z s*sl z s+a) (sl z t*sl z t+b)*(ut z s (sl z s*sl z s+a) (y 0)*ut z t (sl z t*sl z t+b) (y 1)) := by
  obtain ⟨a,b,c,d⟩ := H.2.2.2.1 z hz _ (H.2.2.2.2.2.1 u hu) j hj
  --> a : ma z (blk u) j < nS z;  b : mb z (blk u) j < nS z
  --> c : pos z (blk u) (ma z (blk u) j) (mb z (blk u) j) = j
  --> d : ∀ s < nS z, ∀ t < nS z, pos z (blk u) s t ≠ j ∨ s = ma z (blk u) j ∧ t = mb z (blk u) j
  generalize ma z (blk u) j = s at *; generalize mb z (blk u) j = t at *
  --> s : ℕ;  a : s < nS z;  t : ℕ;  b : t < nS z;  c : pos z (blk u) s t = j
  --> d : ∀ s_1 < nS z, ∀ t_1 < nS z, pos z (blk u) s_1 t_1 ≠ j ∨ s_1 = s ∧ t_1 = t
  --> ⊢ FF z u j y = let s := s; let t := t; …
  refine Eq.trans ?_ (shell_sum H hz a fun a => ∑ b ∈ range (2*sl z t+1), CG u a (sl z t*sl z t+b)*(ut z s a (y 0)*ut z t (sl z t*sl z t+b) (y 1)))
  --> ⊢ FF z u j y = ∑ p ∈ range (nM z), if sh z p = s then ∑ b ∈ range (2 * sl z t + 1), CG u (ch z p) (sl z t * sl z t + b) * (ut z s (ch z p) (y 0) * ut z t (sl z t * sl z t + b) (y 1)) else 0
  unfold FF vecE
  --> ⊢ ∑ p ∈ range (nM z), ∑ q ∈ range (nM z), EE z u j p q • (fun p q => ut z (sh z p) (ch z p) (y 0) * ut z (sh z q) (ch z q) (y 1)) p q = …
  refine sum_congr rfl fun p hp => ?_
  --> p : ℕ;  hp : p ∈ range (nM z)
  --> ⊢ ∑ q ∈ range (nM z), EE z u j p q • (fun p q => ut z (sh z p) (ch z p) (y 0) * ut z (sh z q) (ch z q) (y 1)) p q = if sh z p = s then ∑ b ∈ range (2 * sl z t + 1), CG u (ch z p) (sl z t * sl z t + b) * (ut z s (ch z p) (y 0) * ut z t (sl z t * sl z t + b) (y 1)) else 0
  rw [← shell_sum H hz b fun b => CG u (ch z p) b*(ut z s (ch z p) (y 0)*ut z t b (y 1)), ite_sum_zero]
  --> ⊢ … = ∑ x ∈ range (nM z), if sh z p = s then if sh z x = t then CG u (ch z p) (ch z x) * (ut z s (ch z p) (y 0) * ut z t (ch z x) (y 1)) else 0 else 0
  apply sum_congr rfl; intro q hq
  --> q : ℕ;  hq : q ∈ range (nM z)
  --> ⊢ … = if sh z p = s then if sh z q = t then CG u (ch z p) (ch z q) * (ut z s (ch z p) (y 0) * ut z t (ch z q) (y 1)) else 0 else 0
  have := d _ (H.2.2.1 z hz p (mem_range.1 hp)).2.2.2.2 _ (H.2.2.1 z hz q (mem_range.1 hq)).2.2.2.2
  --> this : pos z (blk u) (sh z p) (sh z q) ≠ j ∨ sh z p = s ∧ sh z q = t
  clear d H
  simp only [EE,smul_eq_mul]; /-> ⊢ (if pos z (blk u) (sh z p) (sh z q) = j then CG u (ch z p) (ch z q) else 0) * (ut z (sh z p) (ch z p) (y 0) * ut z (sh z q) (ch z q) (y 1)) = … -/ grind
variable (R : Rad.Facts) (Y : ∀ n < 27, 0 ≤ yb n)
include R Y
lemma ut_int {p q r s a b c d} (hp : p < nS z) (hq : q < nS z) (hr : r < nS z) (hs : s < nS z)
    (ha : a < 25 ∧ lc a = sl z p) (hb : b < 25 ∧ lc b = sl z q) (hc : c < 25 ∧ lc c = sl z r) (hd : d < 25 ∧ lc d = sl z s) :
    HI (fun y : Config 2 => YY z ‖y 0-y 1‖*(ut z p a (y 0)*ut z q b (y 1)*(ut z r c (y 0)*ut z s d (y 1)))) (∑ K ∈ range 5, Rs z p q r s K*ang a b c d K) := by
  have k {s e} (hs : s < nS z) (he : e < nT z (sl z s)) : 0 < ex z (sl z s) e ∧ pb z (sl z s)+e < nP z ∧ pl z (pb z (sl z s)+e) = sl z s ∧ pe z (pb z (sl z s)+e) = e := by
    obtain ⟨l,n,f,g⟩ := H.1 z hz _ hs
    --> l : sl z s < 5;  n : nT z (sl z s) ≤ nE z (sl z s)
    --> f : ∀ e < nE z (sl z s), e < nT z (sl z s) ∨ sC z s e = 0
    --> g : ∀ e < nT z (sl z s), rho z (sl z s) e = rT z ∧ pb z (sl z s) + e < nP z ∧ pl z (pb z (sl z s) + e) = sl z s ∧ pe z (pb z (sl z s) + e) = e
    exact ⟨((R.1 z hz).2.1 _ (by omega) e (by omega)).1, (g e he).2⟩
  refine (HI.sum _ fun e he => HI.sum _ fun f hf => HI.sum _ fun g hg => HI.sum _ fun h hh => HI.sum 27 fun n hn =>
    (GH_int (Y n hn) ha.1 hb.1 hc.1 hd.1 (add_pos (k hp he).1 (k hr hg).1) (add_pos (k hq hf).1 (k hs hh).1)).mul (sC z p e*sC z q f*sC z r g*sC z s h*yc z n)).cg (fun y => ?_) ?_
  --> y : Config 2
  --> ⊢ ∑ i ∈ range (nT z (sl z p)), ∑ i_1 ∈ range (nT z (sl z q)), ∑ i_2 ∈ range (nT z (sl z r)), ∑ i_3 ∈ range (nT z (sl z s)), ∑ i_4 ∈ range 27, sC z p i * sC z q i_1 * sC z r i_2 * sC z s i_3 * yc z i_4 * (rexp (-yb i_4 * ‖y 0 - y 1‖ ^ 2) * (GH a (ex z (sl z p) i) (y 0) * GH b (ex z (sl z q) i_1) (y 1) * (GH c (ex z (sl z r) i_2) (y 0) * GH d (ex z (sl z s) i_3) (y 1)))) = …
  · unfold ut; rw [sum4]; simp only [YY,sum_mul]; /-> ⊢ … = ∑ x ∈ range (nT z (sl z p)), ∑ x_1 ∈ range (nT z (sl z q)), ∑ x_2 ∈ range (nT z (sl z r)), ∑ d_1 ∈ range (nT z (sl z s)), ∑ i ∈ range 27, yc z i * rexp (-yb i * ‖y 0 - y 1‖ ^ 2) * (sC z p x * GH a (ex z (sl z p) x) (y 0) * (sC z q x_1 * GH b (ex z (sl z q) x_1) (y 1)) * (sC z r x_2 * GH c (ex z (sl z r) x_2) (y 0) * (sC z s d_1 * GH d (ex z (sl z s) d_1) (y 1)))) -/ srin
  --> ⊢ ∑ i ∈ range (nT z (sl z p)), ∑ i_1 ∈ range (nT z (sl z q)), ∑ i_2 ∈ range (nT z (sl z r)), ∑ i_3 ∈ range (nT z (sl z s)), ∑ i_4 ∈ range 27, sC z p i * sC z q i_1 * sC z r i_2 * sC z s i_3 * yc z i_4 * ∑ K ∈ range 5, ang a b c d K * rk (yb i_4) (ex z (sl z p) i + ex z (sl z r) i_2) (ex z (sl z q) i_1 + ex z (sl z s) i_3) (lc a + lc c) (lc b + lc d) K = ∑ K ∈ range 5, Rs z p q r s K * ang a b c d K
  · symm; simp only [Rs,Rh,mul_sum,sum_mul]
    rw [sum_comm]; refine sum_congr rfl fun e he => ?_
    --> e : ℕ;  he : e ∈ range (nT z (sl z p))  ⊢ (long)
    rw [sum_comm]; refine sum_congr rfl fun f hf => ?_
    --> f : ℕ;  hf : f ∈ range (nT z (sl z q))  ⊢ (long)
    rw [sum_comm]; refine sum_congr rfl fun g hg => ?_
    --> g : ℕ;  hg : g ∈ range (nT z (sl z r))  ⊢ (long)
    rw [sum_comm]; refine sum_congr rfl fun h hh => ?_
    --> h : ℕ;  hh : h ∈ range (nT z (sl z s))
    --> ⊢ ∑ x ∈ range 5, sC z p e * (sC z q f * (sC z r g * (sC z s h * Rp z (pb z (sl z p) + e) (pb z (sl z q) + f) (pb z (sl z r) + g) (pb z (sl z s) + h) x))) * ang a b c d x = ∑ x ∈ range 27, ∑ i ∈ range 5, sC z p e * sC z q f * sC z r g * sC z s h * yc z x * (ang a b c d i * rk (yb x) (ex z (sl z p) e + ex z (sl z r) g) (ex z (sl z q) f + ex z (sl z s) h) (lc a + lc c) (lc b + lc d) i)
    rw [mem_range] at he hf hg hh
    --> he : e < nT z (sl z p);  hf : f < nT z (sl z q);  hg : g < nT z (sl z r);  hh : h < nT z (sl z s)
    rw [sum_comm]; sc
    --> x✝ : x✝¹ ∈ range 5
    --> ⊢ sC z p e * (sC z q f * (sC z r g * (sC z s h * Rp z (pb z (sl z p) + e) (pb z (sl z q) + f) (pb z (sl z r) + g) (pb z (sl z s) + h) x✝¹))) * ang a b c d x✝¹ = ∑ x ∈ range 27, … * (ang a b c d x✝¹ * rk (yb x) (ex z (sl z p) e + ex z (sl z r) g) (ex z (sl z q) f + ex z (sl z s) h) (lc a + lc c) (lc b + lc d) x✝¹)
    simp only [Rp,px,k hp he,k hq hf,k hr hg,k hs hh,and_self,if_true,ha.2,hb.2,hc.2,hd.2,ry,rk]
    split_ifs with hc
    --> hc : (sl z p + sl z r + (sl z q + sl z s)) % 2 = 0 ∧ 2 * x✝¹ ≤ sl z q + sl z s
    --> ⊢ sC z p e * (sC z q f * (sC z r g * (sC z s h * ∑ x ∈ range 27, yc z x * rq (yb x) (ex z (sl z p) e + ex z (sl z r) g) (ex z (sl z q) f + ex z (sl z s) h) (sl z p + sl z r) (sl z q + sl z s) x✝¹))) * ang a b c d x✝¹ = ∑ x ∈ range 27, … * (ang a b c d x✝¹ * rr (yb x) (ex z (sl z p) e + ex z (sl z r) g) (ex z (sl z q) f + ex z (sl z s) h) (sl z p + sl z r) (sl z q + sl z s) (2 * x✝¹))
    · simp only [mul_sum,sum_mul]; refine sum_congr rfl fun n hn => ?_
      --> n : ℕ;  hn : n ∈ range 27
      --> ⊢ sC z p e * (sC z q f * (sC z r g * (sC z s h * (yc z n * rq (yb n) (ex z (sl z p) e + ex z (sl z r) g) (ex z (sl z q) f + ex z (sl z s) h) (sl z p + sl z r) (sl z q + sl z s) x✝¹)))) * ang a b c d x✝¹ = … * yc z n * (ang a b c d x✝¹ * rr (yb n) (ex z (sl z p) e + ex z (sl z r) g) (ex z (sl z q) f + ex z (sl z s) h) (sl z p + sl z r) (sl z q + sl z s) (2 * x✝¹))
      rw [rq_eq (Y n (mem_range.1 hn)) (add_pos (k hp he).1 (k hr hg).1) (add_pos (k hq hf).1 (k hs hh).1) hc]; /-> ⊢ sC z p e * (sC z q f * (sC z r g * (sC z s h * (yc z n * …)))) * ang a b c d x✝¹ = sC z p e * sC z q f * sC z r g * sC z s h * yc z n * (ang a b c d x✝¹ * rr (yb n) (ex z (sl z p) e + ex z (sl z r) g) (ex z (sl z q) f + ex z (sl z s) h) (sl z p + sl z r) (sl z q + sl z s) (2 * x✝¹)) -/ ring
    --> hc : ¬((sl z p + sl z r + (sl z q + sl z s)) % 2 = 0 ∧ 2 * x✝¹ ≤ sl z q + sl z s)
    --> ⊢ sC z p e * (sC z q f * (sC z r g * (sC z s h * 0))) * ang a b c d x✝¹ = ∑ x ∈ range 27, … * (ang a b c d x✝¹ * 0)
    · simp
def GG (z u j v k : ℕ) := ∑ K ∈ range 5, Rs z (ma z (blk u) j) (mb z (blk u) j) (ma z (blk v) k) (mb z (blk v) k) K*Ah (sl z (ma z (blk u) j)) (sl z (mb z (blk u) j)) (sl z (ma z (blk v) k)) (sl z (mb z (blk v) k)) K u v
lemma FF_int {u j v k} (hu : u < 144) (hj : j < nB z (blk u)) (hv : v < 144) (hk : k < nB z (blk v)) :
    HI (fun y : Config 2 => YY z ‖y 0-y 1‖*(FF z u j y*FF z v k y)) (GG z u j v k) ∧
    |GG z u j v k-if u = v then Yb z (blk u) j k-(if j = k then 0.0000001 else 0) else 0| ≤ (5:ℕ)*(10^11*(1/10^24)) := by
  obtain ⟨p,q,-⟩ := H.2.2.2.1 z hz _ (H.2.2.2.2.2.1 u hu) j hj
  --> p : ma z (blk u) j < nS z;  q : mb z (blk u) j < nS z
  obtain ⟨r,s,-⟩ := H.2.2.2.1 z hz _ (H.2.2.2.2.2.1 v hv) k hk
  --> r : ma z (blk v) k < nS z;  s : mb z (blk v) k < nS z
  have l {s} (h : s < nS z) := (H.1 z hz s h).1
  --> l : ∀ {s : ℕ}, s < nS z → sl z s < 5
  constructor
  --> ⊢ HI (fun y => YY z ‖y 0 - y 1‖ * (FF z u j y * FF z v k y)) (GG z u j v k)
  · refine (HI.sum _ fun a ha => HI.sum _ fun b hb => HI.sum _ fun c hc => HI.sum _ fun d hd =>
      (ut_int H hz R Y p q r s (lc_eq _ (l p) a ha) (lc_eq _ (l q) b hb) (lc_eq _ (l r) c hc) (lc_eq _ (l s) d hd)).mul
      (CG u (sl z (ma z (blk u) j)*sl z (ma z (blk u) j)+a) (sl z (mb z (blk u) j)*sl z (mb z (blk u) j)+b)*CG v (sl z (ma z (blk v) k)*sl z (ma z (blk v) k)+c) (sl z (mb z (blk v) k)*sl z (mb z (blk v) k)+d))).cg (fun y => ?_) ?_
    --> y : Config 2  ⊢ (long)
    · simp only [FF_eq H hz hu hj,FF_eq H hz hv hk,sum_mul]; simp only [mul_sum]; srin
    · have e (x y : ℝ) : (if x = 0 then 0 else x*y) = x*y := by simp +contextual
      symm; simp only [GG,Ah_eq,e]; simp only [mul_sum]
      iterate 4 (rw [sum_comm]; sc)
      --> x✝⁶ : x✝⁷ ∈ range (2 * sl z (ma z (blk u) j) + 1);  x✝⁴ : x✝⁵ ∈ range (2 * sl z (mb z (blk u) j) + 1)
      --> x✝² : x✝³ ∈ range (2 * sl z (ma z (blk v) k) + 1);  x✝ : x✝¹ ∈ range (2 * sl z (mb z (blk v) k) + 1)
      --> ⊢ (long)
      srin
  --> ⊢ |GG z u j v k - if u = v then Yb z (blk u) j k - if j = k then 1e-7 else 0 else 0| ≤ ↑5 * (10 ^ 11 * (1 / 10 ^ 24))
  · have A := fun K hK => mul_le_mul (H.2.2.2.2.2.2.1 z hz _ p _ q _ r _ s K hK) (H.2.2.2.2.2.2.2.1 u hu v hv _ (l p) _ (l q) _ (l r) _ (l s) K hK) (abs_nonneg _) (by positivity)
    --> A : ∀ K < 5, |Rs z (ma z (blk u) j) (mb z (blk u) j) (ma z (blk v) k) (mb z (blk v) k) K| * |Ah (sl z (ma z (blk u) j)) (sl z (mb z (blk u) j)) (sl z (ma z (blk v) k)) (sl z (mb z (blk v) k)) K u v - if u = v then Numerics.Ab (sl z (ma z (blk u) j)) (sl z (mb z (blk u) j)) (sl z (ma z (blk v) k)) (sl z (mb z (blk v) k)) K (blk u) else 0| ≤ 10 ^ 11 * (1 / 10 ^ 24)
    simp only [← abs_mul] at A
    --> A : ∀ K < 5, |… * (… - …)| ≤ 10 ^ 11 * (1 / 10 ^ 24)
    refine le_trans (le_of_eq (congrArg _ ?_)) (abs_sum A)
    --> ⊢ (GG z u j v k - …) = ∑ i ∈ range 5, Rs z (ma z (blk u) j) (mb z (blk u) j) (ma z (blk v) k) (mb z (blk v) k) i * (Ah (sl z (ma z (blk u) j)) (sl z (mb z (blk u) j)) (sl z (ma z (blk v) k)) (sl z (mb z (blk v) k)) i u v - if u = v then Numerics.Ab (sl z (ma z (blk u) j)) (sl z (mb z (blk u) j)) (sl z (ma z (blk v) k)) (sl z (mb z (blk v) k)) i (blk u) else 0)
    by_cases e : u = v
    --> e : u = v
    · subst e; simp only [if_true,GG,Yb,add_sub_cancel_right,mul_sub,sum_sub_distrib]
    --> e : ¬u = v
    · simp only [if_neg e,sub_zero,GG]
lemma Y_bound (t : ℕ → ℕ → ℝ) : ∃ w, HI (fun y : Config 2 => YY z ‖y 0-y 1‖*(∑ u ∈ range 144, ∑ j ∈ range (nB z (blk u)), t u j*FF z u j y)^2) w ∧
    w ≤ ∑ u ∈ range 144, quad (nB z (blk u)) (Yb z (blk u)) (t u) := by
  refine ⟨_, (HI.sum _ fun u hu => HI.sum _ fun j hj => HI.sum _ fun v hv => HI.sum _ fun k hk => (FF_int H hz R Y hu hj hv hk).1.mul (t u j*t v k)).cg (fun y => ?_) rfl, ?_⟩
  --> y : Config 2
  --> ⊢ ∑ i ∈ range 144, ∑ i_1 ∈ range (nB z (blk i)), ∑ i_2 ∈ range 144, ∑ i_3 ∈ range (nB z (blk i_2)), t i i_1 * t i_2 i_3 * (YY z ‖y 0 - y 1‖ * (FF z i i_1 y * FF z i_2 i_3 y)) = …
  · simp only [sq,sum_mul]; simp only [mul_sum]; /-> ⊢ … = ∑ x ∈ range 144, ∑ x_1 ∈ range (nB z (blk x)), ∑ x_2 ∈ range 144, ∑ i ∈ range (nB z (blk x_2)), YY z ‖y 0 - y 1‖ * (t x x_1 * FF z x x_1 y * (t x_2 i * FF z x_2 i y)) -/ srin
  --> ⊢ ∑ i ∈ range 144, ∑ i_1 ∈ range (nB z (blk i)), ∑ i_2 ∈ range 144, ∑ i_3 ∈ range (nB z (blk i_2)), t i i_1 * t i_2 i_3 * GG z i i_1 i_2 i_3 ≤ …
  let S (f : ℕ → ℕ → ℝ) := ∑ u ∈ range 144, ∑ j ∈ range (nB z (blk u)), f u j
  have n : S (fun _ _ => 1) ≤ (144:ℕ)*500 := (le_abs_self _).trans (abs_sum fun u hu => by
    --> u : ℕ;  hu : u < 144  ⊢ |∑ j ∈ range (nB z (blk u)), (fun x x_1 => 1) u j| ≤ 500
    have := (H.2.2.2.2.1 z hz).2.2.1 _ (H.2.2.2.2.2.1 u hu)
    --> this : nB z (blk u) ≤ 500
    simpa using this)
  --> n : (S fun x x_1 => 1) ≤ ↑144 * 500
  have p : 0 ≤ S fun u j => t u j^2 := by dsimp only [S]; /-> ⊢ 0 ≤ ∑ u ∈ range 144, ∑ j ∈ range (nB z (blk u)), t u j ^ 2 -/ positivity
  have a : S (fun u j => S fun v k => t u j*t v k*GG z u j v k) ≤ S fun u j => S fun v k => t u j*t v k*(if u = v then Yb z (blk u) j k-(if j = k then 0.0000001 else 0) else 0)+(25/10^14*(t u j^2*1)+25/10^14*(1*t v k^2)) := by
    refine sum_le_sum fun u hu => sum_le_sum fun j hj => sum_le_sum fun v hv => sum_le_sum fun k hk => ?_
    --> u : ℕ;  hu : u ∈ range 144;  j : ℕ;  hj : j ∈ range (nB z (blk u));  v : ℕ;  hv : v ∈ range 144
    --> k : ℕ;  hk : k ∈ range (nB z (blk v))
    --> ⊢ (fun v k => t u j * t v k * GG z u j v k) v k ≤ (fun v k => …) v k
    rw [mem_range] at hu hj hv hk
    --> hu : u < 144;  hj : j < nB z (blk u);  hv : v < 144;  hk : k < nB z (blk v)
    have := abs_le.1 (FF_int H hz R Y hu hj hv hk).2
    --> this : (-(↑5 * (10 ^ 11 * (1 / 10 ^ 24))) ≤ GG z u j v k - if u = v then Yb z (blk u) j k - if j = k then 1e-7 else 0 else 0) ∧ (GG z u j v k - if u = v then Yb z (blk u) j k - if j = k then 1e-7 else 0 else 0) ≤ ↑5 * (10 ^ 11 * (1 / 10 ^ 24))
    rw [Nat.cast_ofNat] at this
    --> this : (-(5 * (10 ^ 11 * (1 / 10 ^ 24))) ≤ …) ∧ … ≤ 5 * (10 ^ 11 * (1 / 10 ^ 24))
    beta_reduce
    --> ⊢ t u j * t v k * GG z u j v k ≤ …
    linarith [mul_le_mul_of_nonneg_left this.1 (sq_nonneg (t u j-t v k)),mul_le_mul_of_nonneg_left this.2 (sq_nonneg (t u j+t v k))]
  have b : S (fun u j => S fun v k => t u j*t v k*(if u = v then Yb z (blk u) j k-(if j = k then 0.0000001 else 0) else 0)) = ∑ u ∈ range 144, quad (nB z (blk u)) (Yb z (blk u)) (t u)-S (fun u j => t u j^2)*0.0000001 := by
    simp only [S,quad,sum_mul,← sum_sub_distrib]
    --> ⊢ (∑ x ∈ range 144, ∑ x_1 ∈ range (nB z (blk x)), ∑ x_2 ∈ range 144, ∑ x_3 ∈ range (nB z (blk x_2)), t x x_1 * t x_2 x_3 * if x = x_2 then Yb z (blk x) x_1 x_3 - if x_1 = x_3 then 1e-7 else 0 else 0) = ∑ x ∈ range 144, ∑ x_1 ∈ range (nB z (blk x)), (∑ j ∈ range (nB z (blk x)), t x x_1 * Yb z (blk x) x_1 j * t x j - t x x_1 ^ 2 * 1e-7)
    refine sum_congr rfl fun u hu => sum_congr rfl fun j hj => ?_
    --> u : ℕ;  hu : u ∈ range 144;  j : ℕ;  hj : j ∈ range (nB z (blk u))
    --> ⊢ (∑ x ∈ range 144, ∑ x_1 ∈ range (nB z (blk x)), t u j * t x x_1 * if u = x then Yb z (blk u) j x_1 - if j = x_1 then 1e-7 else 0 else 0) = ∑ j_1 ∈ range (nB z (blk u)), t u j * Yb z (blk u) j j_1 * t u j_1 - t u j ^ 2 * 1e-7
    rw [sum_eq_single_of_mem u hu fun v _ h => by simp [h.symm]]
    --> ⊢ (∑ x ∈ range (nB z (blk u)), t u j * t u x * if u = u then Yb z (blk u) j x - if j = x then 1e-7 else 0 else 0) = …
    simp only [if_true,mul_sub,sum_sub_distrib]; congr 1
    --> ⊢ ∑ x ∈ range (nB z (blk u)), t u j * t u x * Yb z (blk u) j x = …
    · srin
    --> ⊢ (∑ x ∈ range (nB z (blk u)), t u j * t u x * if j = x then 1e-7 else 0) = t u j ^ 2 * 1e-7
    · simp [mem_range.1 hj,sq]
  have c := mul_le_mul_of_nonneg_left n p
  --> c : ((S fun u j => t u j ^ 2) * S fun x x_1 => 1) ≤ (S fun u j => t u j ^ 2) * (↑144 * 500)
  simp only [S,sum_add_distrib,← mul_sum,← sum_mul] at a b c p
  --> b : (∑ x ∈ range 144, ∑ x_1 ∈ range (nB z (blk x)), ∑ x_2 ∈ range 144, ∑ x_3 ∈ range (nB z (blk x_2)), t x x_1 * t x_2 x_3 * if x = x_2 then Yb z (blk x) x_1 x_3 - if x_1 = x_3 then 1e-7 else 0 else 0) = … - (∑ x ∈ range 144, ∑ x_1 ∈ range (nB z (blk x)), t x x_1 ^ 2) * 1e-7
  --> c : (∑ x ∈ range 144, ∑ x_1 ∈ range (nB z (blk x)), t x x_1 ^ 2) * ∑ x ∈ range 144, ∑ x ∈ range (nB z (blk x)), 1 ≤ (∑ x ∈ range 144, ∑ x_1 ∈ range (nB z (blk x)), t x x_1 ^ 2) * (↑144 * 500)
  --> p : 0 ≤ ∑ x ∈ range 144, ∑ x_1 ∈ range (nB z (blk x)), t x x_1 ^ 2
  simp only [Nat.cast_ofNat] at c
  --> c : … ≤ … * (144 * 500)
  have d (x : ℝ) : S (fun _ _ => x) = S (fun _ _ => 1)*x := by simp only [S,sum_mul,one_mul]
  --> d : ∀ (x : ℝ), (S fun x_1 x_2 => x) = (S fun x x_1 => 1) * x
  have d := d (S fun u j => t u j^2); simp only [S] at d
  --> d : ∑ x ∈ range 144, ∑ x ∈ range (nB z (blk x)), ∑ x ∈ range 144, ∑ x_1 ∈ range (nB z (blk x)), t x x_1 ^ 2 = (∑ x ∈ range 144, ∑ x ∈ range (nB z (blk x)), 1) * ∑ x ∈ range 144, ∑ x_1 ∈ range (nB z (blk x)), t x x_1 ^ 2
  linear_combination (25/10^14)*d+a+b+(50/10^14)*c+(64/10^9)*p
omit hz in
lemma pair_ineq (i : ℕ) (c : Space) {w u : Config 2 → ℝ} (Y0 : ∀ r, 0 < r → 0 ≤ YY (i%4) r)
    (hw : ∀ y : Config 2, y 0 ≠ y 1 → 0 ≤ w y ∧ (‖y 0-c‖ ≤ rT (i%4) → ‖y 1-c‖ ≤ rT (i%4) → 1 ≤ w y*YY (i%4) ‖y 0-y 1‖))
    (I : Integrable fun y => w y*u y^2) (L : ℕ → ℕ → ℝ) (hL : ∀ p < nM (i%4), ∀ q < nM (i%4), HI (fun y : Config 2 => orb (i%4) p (y 0-c)*orb (i%4) q (y 1-c)*u y) (L p q)) :
    Phi (i%4) (Wm i) (fun p q r s => L p q*L r s) ≤ ∫ y, w y*u y^2 := by
  have hz : i%4 < 4 := by omega
  have e := Phi_inner H (i%4) (Wm i) L
  --> e : (Phi (i % 4) (Wm i) fun p q r s => inner ℝ (L p q) (L r s)) = ∑ u ∈ range 144, ∑ j ∈ range (nB (i % 4) (blk u)), ∑ k ∈ range (nB (i % 4) (blk u)), Wm i (blk u) j k * inner ℝ (vecE (i % 4) L u j) (vecE (i % 4) L u k)
  simp only [show ∀ a b : ℝ, inner ℝ a b = a*b from fun a b => mul_comm b a] at e
  --> e : (Phi (i % 4) (Wm i) fun p q r s => L p q * L r s) = ∑ x ∈ range 144, ∑ x_1 ∈ range (nB (i % 4) (blk x)), ∑ x_2 ∈ range (nB (i % 4) (blk x)), Wm i (blk x) x_1 x_2 * (vecE (i % 4) L x x_1 * vecE (i % 4) L x x_2)
  rw [e]
  --> ⊢ ∑ x ∈ range 144, ∑ x_1 ∈ range (nB (i % 4) (blk x)), ∑ x_2 ∈ range (nB (i % 4) (blk x)), Wm i (blk x) x_1 x_2 * (vecE (i % 4) L x x_1 * vecE (i % 4) L x x_2) ≤ ∫ (y : Config 2), w y * u y ^ 2
  let l := vecE (i%4) L
  let t (u k) := ∑ j ∈ range (nB (i%4) (blk u)), l u j*XX i 0 (blk u) j k
  obtain ⟨v,h,le⟩ := Y_bound H hz R Y t
  --> v : ℝ
  --> h : HI (fun y => YY (i % 4) ‖y 0 - y 1‖ * (∑ u ∈ range 144, ∑ j ∈ range (nB (i % 4) (blk u)), t u j * FF (i % 4) u j y) ^ 2) v
  --> le : v ≤ ∑ u ∈ range 144, quad (nB (i % 4) (blk u)) (Yb (i % 4) (blk u)) (t u)
  let F (y) := ∑ u ∈ range 144, ∑ j ∈ range (nB (i%4) (blk u)), t u j*FF (i%4) u j y
  have h' : HI (fun y : Config 2 => YY (i%4) ‖y 0-y 1‖*F (y-fun _ => c)^2) v :=
    HI.cg ⟨h.1.comp_sub_right fun _ => c, (integral_sub_right_eq_self (fun y : Config 2 => YY (i%4) ‖y 0-y 1‖*F y^2) _).trans h.2⟩ (fun y => by simp only [F,Pi.sub_apply,sub_sub_sub_cancel_right]) rfl
  --> h' : HI (fun y => YY (i % 4) ‖y 0 - y 1‖ * F (y - fun x => c) ^ 2) v
  have k : HI (fun y : Config 2 => cut (rT (i%4)) ‖y 0-c‖*cut (rT (i%4)) ‖y 1-c‖*u y*F (y-fun _ => c)) (∑ u ∈ range 144, ∑ j ∈ range (nB (i%4) (blk u)), t u j*l u j) := by
    refine (HI.sum 144 fun u _ => HI.sum (nB (i%4) (blk u)) fun j _ => (HI.sum _ fun p hp => HI.sum _ fun q hq => (hL p hp q hq).mul (EE (i%4) u j p q)).mul (t u j)).cg (fun y => ?_) rfl
    --> y : Config 2
    --> ⊢ ∑ i_1 ∈ range 144, ∑ i_2 ∈ range (nB (i % 4) (blk i_1)), t i_1 i_2 * ∑ i_3 ∈ range (nM (i % 4)), ∑ i_4 ∈ range (nM (i % 4)), EE (i % 4) i_1 i_2 i_3 i_4 * (orb (i % 4) i_3 (y 0 - c) * orb (i % 4) i_4 (y 1 - c) * u y) = …
    simp only [F,FF,vecE,mul_sum,smul_eq_mul,Pi.sub_apply]; sc; sc
    --> x✝² : x✝³ ∈ range 144;  x✝ : x✝¹ ∈ range (nB (i % 4) (blk x✝³))
    --> ⊢ ∑ x ∈ range (nM (i % 4)), ∑ i_1 ∈ range (nM (i % 4)), t x✝³ x✝¹ * (EE (i % 4) x✝³ x✝¹ x i_1 * (orb (i % 4) x (y 0 - c) * orb (i % 4) i_1 (y 1 - c) * u y)) = ∑ x ∈ range (nM (i % 4)), ∑ i_1 ∈ range (nM (i % 4)), … * (t x✝³ x✝¹ * (EE (i % 4) x✝³ x✝¹ x i_1 * (ut (i % 4) (sh (i % 4) x) (ch (i % 4) x) (y 0 - c) * ut (i % 4) (sh (i % 4) i_1) (ch (i % 4) i_1) (y 1 - c))))
    refine sum_congr rfl fun p hp => sum_congr rfl fun q hq => ?_
    --> p : ℕ;  hp : p ∈ range (nM (i % 4));  q : ℕ;  hq : q ∈ range (nM (i % 4))
    --> ⊢ t x✝³ x✝¹ * (EE (i % 4) x✝³ x✝¹ p q * (orb (i % 4) p (y 0 - c) * orb (i % 4) q (y 1 - c) * u y)) = … * (t x✝³ x✝¹ * (EE (i % 4) x✝³ x✝¹ p q * (ut (i % 4) (sh (i % 4) p) (ch (i % 4) p) (y 0 - c) * ut (i % 4) (sh (i % 4) q) (ch (i % 4) q) (y 1 - c))))
    rw [orb_ut H hz (mem_range.1 hp),orb_ut H hz (mem_range.1 hq)]; /-> ⊢ t x✝³ x✝¹ * (EE (i % 4) x✝³ x✝¹ p q * (cut (rT (i % 4)) ‖y 0 - c‖ * … * (cut (rT (i % 4)) ‖y 1 - c‖ * …) * u y)) = cut (rT (i % 4)) ‖y 0 - c‖ * cut (rT (i % 4)) ‖y 1 - c‖ * u y * (t x✝³ x✝¹ * (EE (i % 4) x✝³ x✝¹ p q * (ut (i % 4) (sh (i % 4) p) (ch (i % 4) p) (y 0 - c) * ut (i % 4) (sh (i % 4) q) (ch (i % 4) q) (y 1 - c)))) -/ ring
  --> k : HI (fun y => cut (rT (i % 4)) ‖y 0 - c‖ * cut (rT (i % 4)) ‖y 1 - c‖ * u y * F (y - fun x => c)) (∑ u ∈ range 144, ∑ j ∈ range (nB (i % 4) (blk u)), t u j * l u j)
  have m := integral_mono_ae (k.mul 2).1 (I.fun_add h'.1) (by
    --> ⊢ (fun x => 2 * (cut (rT (i % 4)) ‖x 0 - c‖ * cut (rT (i % 4)) ‖x 1 - c‖ * u x * F (x - fun x => c))) ≤ᵐ[volume] fun i_1 => w i_1 * u i_1 ^ 2 + YY (i % 4) ‖i_1 0 - i_1 1‖ * F (i_1 - fun x => c) ^ 2
    filter_upwards [ae_distinct (N := 2)] with y hy
    --> y : Config 2;  hy : ∀ (i j : Fin 2), i ≠ j → y i ≠ y j
    --> ⊢ 2 * (cut (rT (i % 4)) ‖y 0 - c‖ * cut (rT (i % 4)) ‖y 1 - c‖ * u y * F (y - fun x => c)) ≤ w y * u y ^ 2 + YY (i % 4) ‖y 0 - y 1‖ * F (y - fun x => c) ^ 2
    have n := hy 0 1 (by decide)
    --> n : y 0 ≠ y 1
    have y0 := Y0 _ (norm_sub_pos_iff.2 n)
    --> y0 : 0 ≤ YY (i % 4) ‖y 0 - y 1‖
    obtain ⟨w0,w1⟩ := hw y n
    --> w0 : 0 ≤ w y;  w1 : ‖y 0 - c‖ ≤ rT (i % 4) → ‖y 1 - c‖ ≤ rT (i % 4) → 1 ≤ w y * YY (i % 4) ‖y 0 - y 1‖
    generalize F _ = f
    --> f : ℝ  ⊢ 2 * (… * f) ≤ w y * u y ^ 2 + YY (i % 4) ‖y 0 - y 1‖ * f ^ 2
    generalize YY _ _ = s at *
    --> s : ℝ;  y0 : 0 ≤ s;  w1 : ‖y 0 - c‖ ≤ rT (i % 4) → ‖y 1 - c‖ ≤ rT (i % 4) → 1 ≤ w y * s
    --> ⊢ 2 * (cut (rT (i % 4)) ‖y 0 - c‖ * cut (rT (i % 4)) ‖y 1 - c‖ * u y * f) ≤ w y * u y ^ 2 + s * f ^ 2
    unfold cut; split_ifs with a b b
    --> a : ‖y 0 - c‖ ≤ rT (i % 4);  b : ‖y 1 - c‖ ≤ rT (i % 4)
    --> ⊢ 2 * (1 * 1 * u y * f) ≤ w y * u y ^ 2 + s * f ^ 2
    · have o := w1 ‹_› ‹_›
      --> o : 1 ≤ w y * s
      have s0 : 0 < s := y0.lt_of_ne (by rintro rfl; /-> y0 : 0 ≤ 0;  w1 : ‖y 0 - c‖ ≤ rT (i % 4) → ‖y 1 - c‖ ≤ rT (i % 4) → 1 ≤ w y * 0;  o : 1 ≤ w y * 0  ⊢ False -/ linarith)
      refine le_of_mul_le_mul_left ?_ s0
      --> ⊢ s * (2 * (1 * 1 * u y * f)) ≤ s * (w y * u y ^ 2 + s * f ^ 2)
      linarith [sq_nonneg (u y-s*f),mul_le_mul_of_nonneg_left o (sq_nonneg (u y))]
    --> a : ‖y 0 - c‖ ≤ rT (i % 4);  b : ¬‖y 1 - c‖ ≤ rT (i % 4)
    --> ⊢ 2 * (1 * 0 * u y * f) ≤ w y * u y ^ 2 + s * f ^ 2
    all_goals simp only [mul_zero,zero_mul]; positivity)
  --> m : ∫ (x : Config 2), 2 * (cut (rT (i % 4)) ‖x 0 - c‖ * cut (rT (i % 4)) ‖x 1 - c‖ * u x * F (x - fun x => c)) ≤ ∫ (x : Config 2), w x * u x ^ 2 + YY (i % 4) ‖x 0 - x 1‖ * F (x - fun x => c) ^ 2
  rw [(k.mul 2).2,integral_add I h'.1,h'.2] at m
  --> m : 2 * ∑ u ∈ range 144, ∑ j ∈ range (nB (i % 4) (blk u)), t u j * l u j ≤ (∫ (a : Config 2), w a * u a ^ 2) + v
  refine le_trans (le_of_eq ?_) (sub_le_iff_le_add.2 (m.trans (add_le_add le_rfl le)))
  --> ⊢ … = 2 * ∑ u ∈ range 144, ∑ j ∈ range (nB (i % 4) (blk u)), t u j * l u j - ∑ u ∈ range 144, quad (nB (i % 4) (blk u)) (Yb (i % 4) (blk u)) (t u)
  rw [mul_sum,← sum_sub_distrib]; sc
  --> x✝ : x✝¹ ∈ range 144
  --> ⊢ ∑ x ∈ range (nB (i % 4) (blk x✝¹)), ∑ x_1 ∈ range (nB (i % 4) (blk x✝¹)), Wm i (blk x✝¹) x x_1 * (vecE (i % 4) L x✝¹ x * vecE (i % 4) L x✝¹ x_1) = 2 * ∑ j ∈ range (nB (i % 4) (blk x✝¹)), t x✝¹ j * l x✝¹ j - quad (nB (i % 4) (blk x✝¹)) (Yb (i % 4) (blk x✝¹)) (t x✝¹)
  simp only [t]; rw [quad_conj]
  --> ⊢ … = 2 * ∑ x ∈ range (nB (i % 4) (blk x✝¹)), (∑ j ∈ range (nB (i % 4) (blk x✝¹)), l x✝¹ j * XX i 0 (blk x✝¹) j x) * l x✝¹ x - ∑ a ∈ range (nB (i % 4) (blk x✝¹)), ∑ b ∈ range (nB (i % 4) (blk x✝¹)), (l x✝¹ a * ∑ i_1 ∈ range (nB (i % 4) (blk x✝¹)), ∑ j ∈ range (nB (i % 4) (blk x✝¹)), XX i 0 (blk x✝¹) a i_1 * Yb (i % 4) (blk x✝¹) i_1 j * XX i 0 (blk x✝¹) b j) * l x✝¹ b
  simp only [Wm,sub_mul,sum_sub_distrib]; congr 1
  --> ⊢ ∑ x ∈ range (nB (i % 4) (blk x✝¹)), ∑ x_1 ∈ range (nB (i % 4) (blk x✝¹)), 2 * XX i 0 (blk x✝¹) x x_1 * … = …
  · simp only [sum_mul,mul_sum]; rw [sum_comm]; simp only [l]; /-> ⊢ ∑ y ∈ range (nB (i % 4) (blk x✝¹)), ∑ x ∈ range (nB (i % 4) (blk x✝¹)), 2 * XX i 0 (blk x✝¹) x y * (vecE (i % 4) L x✝¹ x * vecE (i % 4) L x✝¹ y) = ∑ x ∈ range (nB (i % 4) (blk x✝¹)), ∑ x_1 ∈ range (nB (i % 4) (blk x✝¹)), 2 * (vecE (i % 4) L x✝¹ x_1 * XX i 0 (blk x✝¹) x_1 x * vecE (i % 4) L x✝¹ x) -/ srin
  --> ⊢ ∑ x ∈ range (nB (i % 4) (blk x✝¹)), ∑ x_1 ∈ range (nB (i % 4) (blk x✝¹)), (∑ r ∈ range (nB (i % 4) (blk x✝¹)), XX i 0 (blk x✝¹) x r * YT i (blk x✝¹) r x_1) * … = …
  · sc; refine sum_congr rfl fun q hq => ?_
    --> x✝² : x✝³ ∈ range 144;  x✝ : x✝¹ ∈ range (nB (i % 4) (blk x✝³));  q : ℕ
    --> hq : q ∈ range (nB (i % 4) (blk x✝³))
    --> ⊢ (∑ r ∈ range (nB (i % 4) (blk x✝³)), XX i 0 (blk x✝³) x✝¹ r * YT i (blk x✝³) r q) * (vecE (i % 4) L x✝³ x✝¹ * vecE (i % 4) L x✝³ q) = (l x✝³ x✝¹ * ∑ i_1 ∈ range (nB (i % 4) (blk x✝³)), ∑ j ∈ range (nB (i % 4) (blk x✝³)), XX i 0 (blk x✝³) x✝¹ i_1 * Yb (i % 4) (blk x✝³) i_1 j * XX i 0 (blk x✝³) q j) * l x✝³ q
    simp only [sum_mul,mul_sum]; refine sum_congr rfl fun r hr => ?_
    --> r : ℕ;  hr : r ∈ range (nB (i % 4) (blk x✝³))
    --> ⊢ … * … = ∑ i_1 ∈ range (nB (i % 4) (blk x✝³)), l x✝³ x✝¹ * (XX i 0 (blk x✝³) x✝¹ r * Yb (i % 4) (blk x✝³) r i_1 * XX i 0 (blk x✝³) q i_1) * l x✝³ q
    rw [YT,if_pos ⟨mem_range.1 hr,mem_range.1 hq⟩]; simp only [sum_mul,mul_sum,l]; /-> ⊢ ∑ i_1 ∈ range (nB (i % 4) (blk x✝³)), XX i 0 (blk x✝³) x✝¹ r * (Yb (i % 4) (blk x✝³) r i_1 * XX i 0 (blk x✝³) q i_1) * … = ∑ x ∈ range (nB (i % 4) (blk x✝³)), vecE (i % 4) L x✝³ x✝¹ * (XX i 0 (blk x✝³) x✝¹ r * Yb (i % 4) (blk x✝³) r x * XX i 0 (blk x✝³) q x) * vecE (i % 4) L x✝³ q -/ srin
end My
end
end

-- Module Atom
def Atom.Facts : Prop :=
  (∀ «z» : ℕ, «z» < (4 : ℕ) → (Numerics.psd ((2 : ℕ) * (Numerics.«nO» «z»)) fun «p» «q» : ℕ => ((if («p» = «q») then ((1 : ℝ)) else (0 : ℝ)) - (if ((«p» % (2 : ℕ)) = («q» % (2 : ℕ))) then (Numerics.«Sf» «z» («p» / (2 : ℕ)) («q» / (2 : ℕ))) else (0 : ℝ))))) ∧
  (∀ «z» : ℕ, … (the rest restates the numerics in Lean)
section

end

-- Module AtomP
section
noncomputable section
namespace My
open QM Numerics Finset Real
set_option maxHeartbeats 1000000
def WP (z : ℕ) (c x y : Space) := cut (rT z) ‖x-c‖*cut (rT z) ‖y-c‖*(1/‖x-y‖-0.998*softCoulomb 0.78 ‖x-y‖)
lemma W_nn {r : ℝ} (h : 0 < r) : 0 ≤ 1/r-0.998*softCoulomb 0.78 r := by linarith [softCoulomb_le 0.78 h,one_div_pos.2 h]
section
variable {E : Type} [NormedAddCommGroup E] [NormedSpace ℝ E] [MeasureSpace E] [BorelSpace E] [FiniteDimensional ℝ E] {f : E → ℝ}
@[fun_prop] lemma slow_cut (R) (h : Measurable f) : Slow fun x => cut R (f x) := .of_bounded (by fun_prop) 1 fun _ => abs_cut _ _
@[fun_prop] lemma slow_soft (h : Measurable f) : Slow fun x => softCoulomb 0.78 (f x) := .of_bounded (by fun_prop) _ fun _ => abs_softCoulomb_le (by norm_num) _
@[fun_prop] lemma slow_JJ (i) (h : Measurable f) : Slow fun x => JJ i (f x) := .of_bounded ((bd_JJ i).m.comp h) (∑ k ∈ range 5, |refq i k| *(2*refa k/√π)) fun _ =>
  (abs_sum_le_sum_abs _ _).trans (sum_le_sum fun k _ => by rw [abs_mul]; gcongr; /-> ⊢ |softCoulomb (refa k) (f x✝¹)| ≤ 2 * refa k / √π -/ exact abs_softCoulomb_le (by unfold refa; positivity) _)
@[fun_prop] lemma slow_WW (i) (h : Measurable f) : Slow fun x => WW i (f x) := .of_bounded (by fun_prop) (∑ k ∈ range 1401, |wt i k|) fun _ => by
  --> ⊢ |WW i (f x✝)| ≤ ∑ k ∈ range 1401, |wt i k|
  rw [WW,abs_mul]; /-> ⊢ |cut (rR (i % 4)) (f x✝)| * |wt i (min 1400 ⌊100 * f x✝ ^ 2⌋₊)| ≤ ∑ k ∈ range 1401, |wt i k| -/ exact (mul_le_of_le_one_left (abs_nonneg _) (abs_cut _ _)).trans (single_le_sum (f := fun k => |wt i k|) (fun _ _ => abs_nonneg _) (mem_range.2 (by omega)))
end
def Eat {N} (i : ℕ) (c : Space) (ψ : Config N → ℝ) (x : Config N) := ∑ e, (WW i ‖x e-c‖*gradSqOf e ψ x/2+VV i ‖x e-c‖*ψ x^2+∑ f ∈ Iio e, WP (i%4) c (x e) (x f)*ψ x^2)
lemma mem_m {l k : ℕ} (h : k < 2*l+1) : (k-l:ℤ) ∈ Icc (-l:ℤ) l := by rw [mem_Icc]; omega
lemma g1_bounds {σ cnt} (m : SpinOrbitals σ cnt) {n M} (h : psd n M) : 0 ≤ ∑ p ∈ range n, ∑ q ∈ range n, M p q*g1 m p q ∧ ∑ p ∈ range n, ∑ q ∈ range n, M p q*g1 m p q ≤ 2*∑ p ∈ range n, M p p := by
  simp only [g1,mul_add,sum_add_distrib]
  --> ⊢ 0 ≤ ∑ x ∈ range n, ∑ x_1 ∈ range n, M x x_1 * m.γ (2 * x) (2 * x_1) + ∑ x ∈ range n, ∑ x_1 ∈ range n, M x x_1 * m.γ (2 * x + 1) (2 * x_1 + 1) ∧ ∑ x ∈ range n, ∑ x_1 ∈ range n, M x x_1 * m.γ (2 * x) (2 * x_1) + ∑ x ∈ range n, ∑ x_1 ∈ range n, M x x_1 * m.γ (2 * x + 1) (2 * x_1 + 1) ≤ 2 * ∑ p ∈ range n, M p p
  refine ⟨add_nonneg (Fock.sum_inner_nonneg h _) (Fock.sum_inner_nonneg h _), ?_⟩
  --> ⊢ ∑ x ∈ range n, ∑ x_1 ∈ range n, M x x_1 * m.γ (2 * x) (2 * x_1) + ∑ x ∈ range n, ∑ x_1 ∈ range n, M x x_1 * m.γ (2 * x + 1) (2 * x_1 + 1) ≤ 2 * ∑ p ∈ range n, M p p
  have k (s : ℕ) : ∑ p ∈ range n, ∑ q ∈ range n, M p q*m.γ (2*p+s) (2*q+s) ≤ ∑ p ∈ range n, M p p := by
    have := Fock.sum_inner_nonneg h fun p => m.c (2*p+s) m.Ψ
    --> this : 0 ≤ ∑ i ∈ range n, ∑ j ∈ range n, M i j * inner ℝ ((m.c (2 * i + s)) m.Ψ) ((m.c (2 * j + s)) m.Ψ)
    have e (p q) : inner ℝ (m.c p m.Ψ) (m.c q m.Ψ) = SpinOrbitals.δ p q-m.γ p q := by rw [m.inner_c,m.normal,mul_one,m.γ_comm]; /-> ⊢ SpinOrbitals.δ p q - inner ℝ ((m.a q) m.Ψ) ((m.a p) m.Ψ) = SpinOrbitals.δ p q - m.γ q p -/ rfl
    simp only [e,mul_sub,sum_sub_distrib,sub_nonneg] at this
    --> this : ∑ x ∈ range n, ∑ x_1 ∈ range n, M x x_1 * m.γ (2 * x + s) (2 * x_1 + s) ≤ ∑ x ∈ range n, ∑ x_1 ∈ range n, M x x_1 * SpinOrbitals.δ (2 * x + s) (2 * x_1 + s)
    exact this.trans (sum_le_sum fun p h => by simp [SpinOrbitals.δ,mem_range.1 h])
  have := k 0; simp only [add_zero] at this
  --> this : ∑ x ∈ range n, ∑ x_1 ∈ range n, M x x_1 * m.γ (2 * x) (2 * x_1) ≤ ∑ p ∈ range n, M p p
  linarith [k 1]
variable (R : Rad.Facts) (H : Pair.Facts) (A : Atom.Facts) {z i : ℕ}
include R H A
lemma rapid_orb (hz : z < 4) {p} (hp : p < nO z) (c) : Rapid fun x => orb z p (x-c) := by
  simp only [orb,rf,sum_mul]
  --> ⊢ Rapid fun x => ∑ i ∈ range (nE z (ol z p)), rC z (ol z p) (oa z p) i * (cut (rho z (ol z p) i) ‖x - c‖ * rexp (-ex z (ol z p) i * ‖x - c‖ ^ 2)) * solidHarmonic (ol z p) (↑(ok z p) - ↑(ol z p)) (x - c)
  refine Rapid.sum _ fun e he => ?_
  --> e : ℕ;  he : e ∈ range (nE z (ol z p))
  --> ⊢ Rapid fun x => rC z (ol z p) (oa z p) e * (cut (rho z (ol z p) e) ‖x - c‖ * rexp (-ex z (ol z p) e * ‖x - c‖ ^ 2)) * …
  have h := ((R.1 z hz).2.1 _ ((H.2.2.2.2.1 z hz).2.2.2 p hp).1 e (mem_range.1 he)).1
  --> h : 0 < ex z (ol z p) e
  fun_prop (disch := assumption)
lemma orb_th (hz : z < 4) {p} (hp : p < nO z) : orb z p = timesHarmonic (fun r => r^ol z p*rf z (ol z p) (oa z p) r) (ol z p) (ok z p-ol z p) :=
  funext fun x => (timesHarmonic_pow_mul (mem_m ((H.2.2.2.2.1 z hz).2.2.2 p hp).2) _ x).symm
lemma orb_gram (hz : z < 4) {p q} (hp : p < nO z) (hq : q < nO z) (c) : ∫ x, orb z p (x-c)*orb z q (x-c) = Sf z p q := by
  rw [integral_sub_right_eq_self (fun x => orb z p x*orb z q x)]
  --> ⊢ ∫ (x : Space), orb z p x * orb z q x ∂volume = Sf z p q
  have a := rapid_orb R H A hz hp 0; have b := rapid_orb R H A hz hq 0
  --> a : Rapid fun x => orb z p (x - 0);  b : Rapid fun x => orb z q (x - 0)
  simp only [sub_zero] at a b
  --> a : Rapid fun x => orb z p x;  b : Rapid fun x => orb z q x
  have I : Integrable fun x => orb z p x*orb z q x := by fun_prop
  have k := (H.2.2.2.2.1 z hz).2.2.2
  --> k : ∀ p < nO z, ol z p < 7 ∧ ok z p < 2 * ol z p + 1
  rw [orb_th R H A hz hp,orb_th R H A hz hq] at I ⊢
  --> I : Integrable (fun x => timesHarmonic (fun r => r ^ ol z p * rf z (ol z p) (oa z p) r) (ol z p) (↑(ok z p) - ↑(ol z p)) x * timesHarmonic (fun r => r ^ ol z q * rf z (ol z q) (oa z q) r) (ol z q) (↑(ok z q) - ↑(ol z q)) x) volume
  --> ⊢ ∫ (x : Space), timesHarmonic (fun r => r ^ ol z p * rf z (ol z p) (oa z p) r) (ol z p) (↑(ok z p) - ↑(ol z p)) x * timesHarmonic (fun r => r ^ ol z q * rf z (ol z q) (oa z q) r) (ol z q) (↑(ok z q) - ↑(ol z q)) x ∂volume = Sf z p q
  rw [integral_timesHarmonic_mul_timesHarmonic (mem_m (k p hp).2) (mem_m (k q hq).2) I,Sf]
  --> ⊢ (if ol z p = ol z q ∧ ↑(ok z p) - ↑(ol z p) = ↑(ok z q) - ↑(ol z q) then ∫ (r : ℝ) in Set.Ioi 0, r ^ 2 * (… * (r ^ ol z q * rf z (ol z q) (oa z q) r)) else 0) = if ol z p = ol z q ∧ ok z p = ok z q then rS z (ol z p) 0 (oa z p) (oa z q) else 0
  refine ite_congr (propext (by omega)) (fun h => ?_) fun _ => rfl
  --> h : ol z p = ol z q ∧ ok z p = ok z q  ⊢ … = rS z (ol z p) 0 (oa z p) (oa z q)
  rw [← h.1,← rS_eq R hz (k p hp).1,cutIoi (R.1 z hz).1.le fun r h => by simp [rf_zero R hz (k p hp).1 h]]
  --> ⊢ ∫ (r : ℝ) in 0..rR z, r ^ 2 * (… * (r ^ ol z p * rf z (ol z p) (oa z q) r)) = ∫ (r : ℝ) in 0..rR z, r ^ (2 * ol z p + 2 + 0) * (rf z (ol z p) (oa z p) r * rf z (ol z p) (oa z q) r)
  congr 1; ext r; /-> r : ℝ  ⊢ r ^ 2 * (r ^ ol z p * rf z (ol z p) (oa z p) r * (r ^ ol z p * rf z (ol z p) (oa z q) r)) = r ^ (2 * ol z p + 2 + 0) * (rf z (ol z p) (oa z p) r * rf z (ol z p) (oa z q) r) -/ ring
lemma one_body (hi : i < 8) (c) {u : Space → ℝ} (hu : Test u) :
    ∑ p ∈ range (nO (i%4)), ∑ q ∈ range (nO (i%4)), Bf i p q*((∫ x, orb (i%4) p (x-c)*u x)*∫ x, orb (i%4) q (x-c)*u x) ≤ (∫ x, WW i ‖x-c‖*gradSq u x)/2+∫ x, VV i ‖x-c‖*u x^2 := by
  have hz : i%4 < 4 := by omega
  have mJ := (bd_JJ i).m
  --> mJ : Measurable (JJ i)
  have S := sum_radialEnergy_le (w := WW i) (v := VV i) c 6 hu (fun r _ => mul_nonneg (cut_nn _ _) (wt_nn R hi _)) (bd_WW R hi).li (bd_VV i).li (meas_WW i) (by unfold VV; fun_prop) fun f hf => by
    --> f : ℝ → ℝ;  hf : Test f  ⊢ 0 ≤ radialEnergy (WW i) (VV i) 6 f
    simpa [(R.1 _ hz).2.2,quad] using radial R hi (l := 6) (by omega) hf
  --> S : ∑ l ∈ range 6, ∑ m ∈ Icc (-↑l) ↑l, radialEnergy (WW i) (VV i) l (partialWave c l m u) ≤ ∫ (x : Space), WW i ‖x - c‖ * (gradSq u x / 2) + VV i ‖x - c‖ * u x ^ 2
  rw [integral_add (by fun_prop) (by unfold VV; fun_prop)] at S
  --> S : … ≤ (∫ (a : Space), WW i ‖a - c‖ * (gradSq u a / 2)) + ∫ (a : Space), VV i ‖a - c‖ * u a ^ 2
  simp only [← mul_div_assoc,integral_div] at S
  --> S : … ≤ (∫ (a : Space), WW i ‖a - c‖ * gradSq u a) / 2 + …
  refine le_trans ?_ S
  --> ⊢ … ≤ ∑ l ∈ range 6, ∑ m ∈ Icc (-↑l) ↑l, radialEnergy (WW i) (VV i) l (partialWave c l m u)
  have e (L : ℕ → ℝ) : ∑ p ∈ range (nO (i%4)), ∑ q ∈ range (nO (i%4)), Bf i p q*(L p*L q) = ∑ l ∈ range 6, ∑ k ∈ range (2*l+1), quad (nF (i%4) l) (He i l) fun a => L (oi (i%4) l k a) := by
    simp only [Bf,ite_sum_zero,sum_mul]
    --> ⊢ ∑ x ∈ range (nO (i % 4)), ∑ x_1 ∈ range (nO (i % 4)), ∑ x_2 ∈ range 6, ∑ x_3 ∈ range (2 * x_2 + 1), ∑ x_4 ∈ range (nF (i % 4) x_2), ∑ i_1 ∈ range (nF (i % 4) x_2), (if oi (i % 4) x_2 x_3 x_4 = x then if oi (i % 4) x_2 x_3 i_1 = x_1 then He i x_2 x_4 i_1 else 0 else 0) * (L x * L x_1) = …
    rw [sum_comm_cycle]; refine sum_congr rfl fun l hl => ?_
    --> l : ℕ;  hl : l ∈ range 6
    --> ⊢ ∑ x ∈ range (nO (i % 4)), ∑ y ∈ range (nO (i % 4)), ∑ x_1 ∈ range (2 * l + 1), ∑ x_2 ∈ range (nF (i % 4) l), ∑ i_1 ∈ range (nF (i % 4) l), (if oi (i % 4) l x_1 x_2 = x then if oi (i % 4) l x_1 i_1 = y then He i l x_2 i_1 else 0 else 0) * (L x * L y) = …
    rw [sum_comm_cycle]; refine sum_congr rfl fun k hk => ?_
    --> k : ℕ;  hk : k ∈ range (2 * l + 1)
    --> ⊢ ∑ x ∈ range (nO (i % 4)), ∑ y ∈ range (nO (i % 4)), ∑ x_1 ∈ range (nF (i % 4) l), ∑ i_1 ∈ range (nF (i % 4) l), (if oi (i % 4) l k x_1 = x then if oi (i % 4) l k i_1 = y then He i l x_1 i_1 else 0 else 0) * (L x * L y) = …
    rw [sum_comm_cycle]; refine sum_congr rfl fun a ha => ?_
    --> a : ℕ;  ha : a ∈ range (nF (i % 4) l)
    --> ⊢ ∑ x ∈ range (nO (i % 4)), ∑ y ∈ range (nO (i % 4)), ∑ i_1 ∈ range (nF (i % 4) l), (if oi (i % 4) l k a = x then if oi (i % 4) l k i_1 = y then He i l a i_1 else 0 else 0) * (L x * L y) = ∑ j ∈ range (nF (i % 4) l), (fun a => L (oi (i % 4) l k a)) a * He i l a j * (fun a => L (oi (i % 4) l k a)) j
    rw [sum_comm_cycle]; refine sum_congr rfl fun b hb => ?_
    --> b : ℕ;  hb : b ∈ range (nF (i % 4) l)
    --> ⊢ ∑ x ∈ range (nO (i % 4)), ∑ y ∈ range (nO (i % 4)), (if oi (i % 4) l k a = x then if oi (i % 4) l k b = y then He i l a b else 0 else 0) * (L x * L y) = (fun a => L (oi (i % 4) l k a)) a * He i l a b * (fun a => L (oi (i % 4) l k a)) b
    rw [mem_range] at hl hk ha hb
    --> hl : l < 6;  hk : k < 2 * l + 1;  ha : a < nF (i % 4) l;  hb : b < nF (i % 4) l
    simp [(A.2.1 _ hz l hl k hk a ha).1,(A.2.1 _ hz l hl k hk b hb).1]; /-> ⊢ He i l a b * (L (oi (i % 4) l k a) * L (oi (i % 4) l k b)) = L (oi (i % 4) l k a) * He i l a b * L (oi (i % 4) l k b) -/ ring
  rw [e]; refine sum_le_sum fun l hl => ?_
  --> l : ℕ;  hl : l ∈ range 6
  --> ⊢ (∑ k ∈ range (2 * l + 1), quad (nF (i % 4) l) (He i l) fun a => ∫ (x : Space), orb (i % 4) (oi (i % 4) l k a) (x - c) * u x) ≤ …
  rw [Int.Icc_eq_finset_map,sum_map,show ((l:ℤ)+1- -l).toNat = 2*l+1 by omega]
  --> ⊢ … ≤ ∑ x ∈ range (2 * l + 1), radialEnergy (WW i) (VV i) l (partialWave c l ((Nat.castEmbedding.trans (addLeftEmbedding (-↑l))) x) u)
  refine sum_le_sum fun k hk => ?_
  --> k : ℕ;  hk : k ∈ range (2 * l + 1)
  --> ⊢ (quad (nF (i % 4) l) (He i l) …) ≤ radialEnergy (WW i) (VV i) l (partialWave c l (… k) u)
  rw [mem_range] at hl hk
  --> hl : l < 6;  hk : k < 2 * l + 1
  simp only [Function.Embedding.trans_apply,Nat.castEmbedding_apply,addLeftEmbedding_apply,neg_add_eq_sub]
  --> ⊢ … ≤ radialEnergy (WW i) (VV i) l (partialWave c l (↑k - ↑l) u)
  refine le_trans (le_of_eq ?_) (radial R hi (by omega) (test_partialWave hu _ _ _))
  --> ⊢ … = quad (nF (i % 4) l) (He i l) fun a => ∫ (r : ℝ) in Set.Ioi 0, r ^ 2 * (r ^ l * rf (i % 4) l a r * partialWave c l (↑k - ↑l) u r)
  have e (a) (ha : a ∈ range (nF (i%4) l)) : ∫ x, orb (i%4) (oi (i%4) l k a) (x-c)*u x = ∫ r in Set.Ioi 0, r^2*(r^l*rf (i%4) l a r*partialWave c l (k-l) u r) := by
    obtain ⟨p,e1,e2,e3⟩ := A.2.1 _ hz l hl k hk a (mem_range.1 ha)
    --> p : oi (i % 4) l k a < nO (i % 4);  e1 : ol (i % 4) (oi (i % 4) l k a) = l
    --> e2 : ok (i % 4) (oi (i % 4) l k a) = k;  e3 : oa (i % 4) (oi (i % 4) l k a) = a
    have I := (show ∀ f : Space → ℝ, Rapid f → Integrable fun x => f x*u x from fun f hf => by fun_prop) _ (rapid_orb R H A hz p c)
    --> I : Integrable (fun x => orb (i % 4) (oi (i % 4) l k a) (x - c) * u x) volume
    rw [orb_th R H A hz p,e1,e2,e3] at I ⊢
    --> I : Integrable (fun x => timesHarmonic (fun r => r ^ l * rf (i % 4) l a r) l (↑k - ↑l) (x - c) * u x) volume
    --> ⊢ ∫ (x : Space), timesHarmonic (fun r => r ^ l * rf (i % 4) l a r) l (↑k - ↑l) (x - c) * u x = …
    exact integral_timesHarmonic_mul c I
  exact sum_congr rfl fun a ha => sum_congr rfl fun b hb => by simp only [e a ha,e b hb]
lemma Y_facts (hz : z < 4) {r : ℝ} (hr : 0 < r) : 0 ≤ YY z r ∧ (r ≤ 2*rT z → 1 ≤ (1/r-0.998*softCoulomb 0.78 r)*YY z r) := by
  have M (r0) : Minorant r0 5 (fun r => YY z r-yc z 0) (yP z) := by
    simp only [YY,sum_range_succ' _ 26,A.2.2.2.2.2.2.1,neg_zero,zero_mul,exp_zero,mul_one,add_sub_cancel_right]
    --> ⊢ Minorant r0 5 (fun r => ∑ k ∈ range 26, yc z (k + 1) * rexp (-yb (k + 1) * r ^ 2)) (yP z)
    exact Minorant.sum (J := 26) fun n hn => minorant_gaussian (yc z (n+1)) (A.2.2.1 (n+1) (by omega))
  obtain ⟨a,b,c⟩ := A.2.2.2.1 z hz
  --> a : yo z 0 = 0;  b : yo z 3000 = 0;  c : ∀ j < 3000, 0 ≤ yL z (yo z j) (yo z (j + 1))
  have y0 : 0 ≤ YY z r := by
    have := Minorant.le (B := -yc z 0) (g := yo z) (M _) (fun j h => neg_le_iff_add_nonneg.2 (c j h)) (by omega) a.ge hr (a.le.trans hr.le) (.inl b)
    --> this : -yc z 0 ≤ YY z r - yc z 0
    linarith
  refine ⟨y0, fun h => ?_⟩
  --> h : r ≤ 2 * rT z  ⊢ 1 ≤ (1 / r - 0.998 * softCoulomb 0.78 r) * YY z r
  obtain ⟨a,b,c⟩ := A.2.2.2.2.1 z hz
  --> a : ym z 0 = 0;  b : 2 * rT z ≤ ym z 40000
  --> c : ∀ j < 40000, 0 ≤ ym z j ∧ 0 < 1 - 0.998 * erf (0.78 * ym z (j + 1)) ∧ ym z (j + 1) ≤ yL z (ym z j) (ym z (j + 1)) * (1 - 0.998 * erf (0.78 * ym z (j + 1)))
  obtain ⟨j,hj,l,u⟩ := exists_mesh_cell (ym z) (m := 40000) (by omega) ⟨a.le.trans hr.le,h.trans b⟩
  --> j : ℕ;  hj : j < 40000;  l : ym z j ≤ r;  u : r ≤ ym z (j + 1)
  obtain ⟨d,e,f⟩ := c j hj
  --> d : 0 ≤ ym z j;  e : 0 < 1 - 0.998 * erf (0.78 * ym z (j + 1))
  --> f : ym z (j + 1) ≤ yL z (ym z j) (ym z (j + 1)) * (1 - 0.998 * erf (0.78 * ym z (j + 1)))
  have y : yL z (ym z j) (ym z (j+1)) ≤ YY z r := le_sub_iff_add_le.1 <| Minorant.le (f := fun r => YY z r-yc z 0) (x := r) (g := fun k => ym z (j+k)) (m := 1) (M _) (fun k hk => by obtain rfl := Nat.lt_one_iff.1 hk; exact le_rfl) one_pos d hr l (.inr u)
  have er := erf_mono (a := 0.78*r) (b := 0.78*ym z (j+1)) (by linarith) (by linarith)
  --> er : erf (0.78 * r) ≤ erf (0.78 * ym z (j + 1))
  rw [softCoulomb_eq_erf _ hr.ne',← mul_div_assoc,← sub_div,div_mul_eq_mul_div,one_le_div hr]
  --> ⊢ r ≤ (1 - 0.998 * erf (0.78 * r)) * YY z r
  linarith [mul_le_mul_of_nonneg_left y e.le,mul_le_mul_of_nonneg_left er y0]
lemma atom (K : Sos.Facts) (hi : i < 8) (c : Space) {N up} (hup : up ≤ N) {ψ : Config N → ℝ} (hψ : Test ψ) (P : Pauli up ψ) (n1 : ∫ x, ψ x^2 = 1) :
    Integrable (Eat i c ψ) ∧ aE i ≤ ∫ x, Eat i c ψ x := by
  have hz : i%4 < 4 := by omega
  have MO := (H.2.2.2.2.1 _ hz).2.1
  --> MO : nM (i % 4) ≤ nO (i % 4)
  let f (p) := fun x => orb (i%4) p (x-c)
  have rp (p) (h : p < nO (i%4)) : Rapid (f p) := rapid_orb R H A hz h c
  obtain ⟨m,m1,m2⟩ := exists_spinOrbitals (n := 2*nO (i%4)) (· % 2) (f := fun p => f (p/2)) hup P hψ.rapid n1 (fun p h => rp _ (by omega))
    (psd_congr (A.1 _ hz) fun p hp q hq => by
      --> p : ℕ;  hp : p < 2 * nO (i % 4);  q : ℕ;  hq : q < 2 * nO (i % 4)
      --> ⊢ ((if p = q then 1 else 0) - if p % 2 = q % 2 then Sf (i % 4) (p / 2) (q / 2) else 0) = SpinOrbitals.δ p q - SpinOrbitals.δ (p % 2) (q % 2) * ∫ (y : Space), f (p / 2) y * f (q / 2) y
      simp only [f]; rw [orb_gram R H A hz (by omega) (by omega)]; /-> ⊢ … = SpinOrbitals.δ p q - SpinOrbitals.δ (p % 2) (q % 2) * Sf (i % 4) (p / 2) (q / 2) -/ simp [SpinOrbitals.δ])
  --> m : SpinOrbitals (fun x => x % 2) (spinCount N up)
  --> m1 : ∀ p < 2 * nO (i % 4), ∀ q < 2 * nO (i % 4), p % 2 = q % 2 → m.γ p q = spinRdm₁ up ψ (p % 2) (f (p / 2)) (f (q / 2))
  --> m2 : ∀ p < 2 * nO (i % 4), ∀ q < 2 * nO (i % 4), ∀ r < 2 * nO (i % 4), ∀ s < 2 * nO (i % 4), p % 2 = r % 2 → q % 2 = s % 2 → m.Γ p q r s = spinRdm₂ up ψ (p % 2) (q % 2) (f (p / 2)) (f (q / 2)) (f (r / 2)) (f (s / 2))
  have d1 (p : ℕ) : (2*p+1)/2 = p := by omega
  have wV : Weight fun x => VV i ‖x-c‖ := by unfold VV; /-> ⊢ Weight fun x => cut (rR (i % 4)) ‖x - c‖ * (-nZ (i % 4) / ‖x - c‖ + JJ i ‖x - c‖ + shift i) -/ fun_prop
  have wf (p) (h : p ∈ range (nO (i%4))) : Weight (f p) := by have := rp p (mem_range.1 h); generalize f p = F at *; /-> F : Space → ℝ;  this : Rapid F  ⊢ Weight F -/ fun_prop
  have one : ∑ p ∈ range (nO (i%4)), ∑ q ∈ range (nO (i%4)), Bf i p q*g1 m p q ≤ ∑ e, ((∫ x, WW i ‖x e-c‖*gradSqOf e ψ x)/2+∫ x, VV i ‖x e-c‖*ψ x^2) := by
    refine le_trans (le_of_eq ?_) (sum_le_sum fun e _ => Slice.Lifts.le
      (Slice.Lifts.sum _ fun p hp => Slice.Lifts.sum _ fun q hq => ((Slice.one e).lifts_overlaps hψ.rapid (wf p hp) (wf q hq)).const_mul (Bf i p q))
      (((lifts_gradSq hψ e (w := fun x => WW i ‖x-c‖) (by fun_prop)).div_const 2).add ((Slice.one e).lifts_mean hψ.rapid wV)) fun x => one_body R H A hi c ((Slice.one e).test hψ x))
    --> ⊢ … = ∑ i_1, ∑ a ∈ range (nO (i % 4)), ∑ a_1 ∈ range (nO (i % 4)), Bf i a a_1 * (Slice.one i_1).rdm ψ (f a) (f a_1)
    rw [← sum_comm_cycle]; refine sum_congr rfl fun p hp => sum_congr rfl fun q hq => ?_
    --> p : ℕ;  hp : p ∈ range (nO (i % 4));  q : ℕ;  hq : q ∈ range (nO (i % 4))
    --> ⊢ Bf i p q * g1 m p q = ∑ z, Bf i p q * (Slice.one z).rdm ψ (f p) (f q)
    rw [mem_range] at hp hq
    --> hp : p < nO (i % 4);  hq : q < nO (i % 4)
    rw [← mul_sum,sum_by_spin up,g1,m1 _ (by omega) _ (by omega) (by omega),m1 _ (by omega) _ (by omega) (by omega)]
    --> ⊢ Bf i p q * (spinRdm₁ up ψ (2 * p % 2) (f (2 * p / 2)) (f (2 * q / 2)) + spinRdm₁ up ψ ((2 * p + 1) % 2) (f ((2 * p + 1) / 2)) (f ((2 * q + 1) / 2))) = Bf i p q * ∑ s ∈ range 2, ∑ i with spin up i = s, (Slice.one i).rdm ψ (f p) (f q)
    simp [sum_range_succ,spinRdm₁,d1]
  let w (y : Config 2) := WP (i%4) c (y 0) (y 1)
  have ww : Weight w := by unfold w WP; /-> ⊢ Weight fun y => cut (rT (i % 4)) ‖y 0 - c‖ * cut (rT (i % 4)) ‖y 1 - c‖ * (1 / ‖y 0 - y 1‖ - 0.998 * softCoulomb 0.78 ‖y 0 - y 1‖) -/ fun_prop (disch := decide)
  have two (s t) : Phi (i%4) (Wm i) (fun p q r u => spinRdm₂ up ψ s t (f p) (f q) (f r) (f u)) ≤ ∑ e with spin up e = s, ∑ j with spin up j = t ∧ j ≠ e, ∫ x, WP (i%4) c (x e) (x j)*ψ x^2 := by
    have := lift_pairs (I := range (nM (i%4)) ×ˢ range (nM (i%4))) (M := fun a b => EXg (i%4) (Wm i) a.1 a.2 b.1 b.2) (f := fun a => f a.1) (g := fun a => f a.2) s t P hψ ww
      (fun a h => by simp only [mem_product,mem_range] at h; exact ⟨rp _ (by omega),rp _ (by omega)⟩) fun u hu _ => by
        --> u : (Fin 2 → Space) → ℝ;  hu : Test u;  x✝ : s = t → Pauli 2 u
        --> ⊢ ∑ a ∈ range (nM (i % 4)) ×ˢ range (nM (i % 4)), ∑ b ∈ range (nM (i % 4)) ×ˢ range (nM (i % 4)), EXg (i % 4) (Wm i) a.1 a.2 b.1 b.2 * ((∫ (y : Fin 2 → Space), f a.1 (y 0) * f a.2 (y 1) * u y) * ∫ (y : Fin 2 → Space), f b.1 (y 0) * f b.2 (y 1) * u y) ≤ ∫ (y : Config 2), w y * u y ^ 2
        simp only [sum_product]
        --> ⊢ ∑ x ∈ range (nM (i % 4)), ∑ x_1 ∈ range (nM (i % 4)), ∑ x_2 ∈ range (nM (i % 4)), ∑ x_3 ∈ range (nM (i % 4)), EXg (i % 4) (Wm i) x x_1 x_2 x_3 * ((∫ (y : Fin 2 → Space), f x (y 0) * f x_1 (y 1) * u y) * ∫ (y : Fin 2 → Space), f x_2 (y 0) * f x_3 (y 1) * u y) ≤ ∫ (y : Config 2), w y * u y ^ 2
        refine pair_ineq H R A.2.2.1 i c (fun r h => (Y_facts R H A hz h).1) (fun y h => ?_) (by clear_value w; fun_prop) (fun p q => ∫ y : Config 2, f p (y 0)*f q (y 1)*u y) fun p hp q hq => ⟨?_,rfl⟩
        --> y : Config 2;  h : y 0 ≠ y 1
        --> ⊢ 0 ≤ w y ∧ (‖y 0 - c‖ ≤ rT (i % 4) → ‖y 1 - c‖ ≤ rT (i % 4) → 1 ≤ w y * YY (i % 4) ‖y 0 - y 1‖)
        · have r := norm_sub_pos_iff.2 h
          --> r : 0 < ‖y 0 - y 1‖
          refine ⟨mul_nonneg (mul_nonneg (cut_nn _ _) (cut_nn _ _)) (W_nn r), fun a b => ?_⟩
          --> a : ‖y 0 - c‖ ≤ rT (i % 4);  b : ‖y 1 - c‖ ≤ rT (i % 4)  ⊢ 1 ≤ w y * YY (i % 4) ‖y 0 - y 1‖
          simp only [w,WP,cut,if_pos a,if_pos b,one_mul]
          --> ⊢ 1 ≤ (1 / ‖y 0 - y 1‖ - 0.998 * softCoulomb 0.78 ‖y 0 - y 1‖) * YY (i % 4) ‖y 0 - y 1‖
          exact (Y_facts R H A hz r).2 (by linarith [norm_sub_le_norm_sub_add_norm_sub (y 0) c (y 1),norm_sub_rev c (y 1)])
        --> p : ℕ;  hp : p < nM (i % 4);  q : ℕ;  hq : q < nM (i % 4)
        --> ⊢ Integrable (fun y => orb (i % 4) p (y 0 - c) * orb (i % 4) q (y 1 - c) * u y) volume
        · exact (show ∀ F G : Space → ℝ, Rapid F → Rapid G → Integrable fun y : Config 2 => F (y 0)*G (y 1)*u y from fun F G a b => by fun_prop) _ _ (rp p (by omega)) (rp q (by omega))
    --> this : ∑ a ∈ range (nM (i % 4)) ×ˢ range (nM (i % 4)), ∑ b ∈ range (nM (i % 4)) ×ˢ range (nM (i % 4)), EXg (i % 4) (Wm i) a.1 a.2 b.1 b.2 * spinRdm₂ up ψ s t (f a.1) (f a.2) (f b.1) (f b.2) ≤ ∑ i with spin up i = s, ∑ j with spin up j = t ∧ j ≠ i, ∫ (x : Config N), w ![x i, x j] * ψ x ^ 2
    simp only [sum_product] at this
    --> this : ∑ x ∈ range (nM (i % 4)), ∑ x_1 ∈ range (nM (i % 4)), ∑ x_2 ∈ range (nM (i % 4)), ∑ x_3 ∈ range (nM (i % 4)), EXg (i % 4) (Wm i) x x_1 x_2 x_3 * spinRdm₂ up ψ s t (f x) (f x_1) (f x_2) (f x_3) ≤ …
    exact this
  have two' : Phi (i%4) (Wm i) (D2 m) ≤ 2*∑ e, ∑ j ∈ Iio e, ∫ x, WP (i%4) c (x e) (x j)*ψ x^2 := by
    refine le_trans (le_of_eq ?_) ((sum_le_sum (s := range 2) fun s _ => sum_le_sum (s := range 2) fun t _ => two s t).trans_eq ?_)
    --> ⊢ Phi (i % 4) (Wm i) (D2 m) = ∑ i_1 ∈ range 2, ∑ i_2 ∈ range 2, Phi (i % 4) (Wm i) fun p q r u => spinRdm₂ up ψ i_1 i_2 (f p) (f q) (f r) (f u)
    · simp only [Phi,← S4_sum]
      --> ⊢ (S4 (nM (i % 4)) fun p q r s => EXg (i % 4) (Wm i) p q r s * D2 m p q r s) = S4 (nM (i % 4)) fun p q r s => ∑ j ∈ range 2, ∑ j_1 ∈ range 2, EXg (i % 4) (Wm i) p q r s * spinRdm₂ up ψ j j_1 (f p) (f q) (f r) (f s)
      refine sum_congr rfl fun p hp => sum_congr rfl fun q hq => sum_congr rfl fun r hr => sum_congr rfl fun s hs => ?_
      --> p : ℕ;  hp : p ∈ range (nM (i % 4));  q : ℕ;  hq : q ∈ range (nM (i % 4));  r : ℕ
      --> hr : r ∈ range (nM (i % 4));  s : ℕ;  hs : s ∈ range (nM (i % 4))
      --> ⊢ (fun p q r s => …) p q r s = (fun p q r s => …) p q r s
      rw [mem_range] at hp hq hr hs
      --> hp : p < nM (i % 4);  hq : q < nM (i % 4);  hr : r < nM (i % 4);  hs : s < nM (i % 4)
      simp only [← mul_sum,D2]; congr 1
      --> ⊢ m.Γ (2 * p) (2 * q) (2 * r) (2 * s) + m.Γ (2 * p) (2 * q + 1) (2 * r) (2 * s + 1) + (m.Γ (2 * p + 1) (2 * q) (2 * r + 1) (2 * s) + m.Γ (2 * p + 1) (2 * q + 1) (2 * r + 1) (2 * s + 1)) = ∑ i ∈ range 2, ∑ i_1 ∈ range 2, spinRdm₂ up ψ i i_1 (f p) (f q) (f r) (f s)
      iterate 4 rw [m2 _ (by omega) _ (by omega) _ (by omega) _ (by omega) (by omega) (by omega)]
      simp [sum_range_succ,d1]
    --> ⊢ ∑ i_1 ∈ range 2, ∑ i_2 ∈ range 2, ∑ e with spin up e = i_1, ∑ j with spin up j = i_2 ∧ j ≠ e, … = 2 * ∑ e, ∑ j < e, ∫ (x : Config N), WP (i % 4) c (x e) (x j) * ψ x ^ 2
    · rw [← sum_pairs_by_spin]; simp only [mul_sum]; sc; sc; rw [two_mul]; congr 2; ext x
      --> x✝³ : Fin N;  x✝² : x✝³ ∈ univ;  x✝¹ : Fin N;  x✝ : x✝¹ ∈ Iio x✝³;  x : Config N
      --> ⊢ WP (i % 4) c (x x✝¹) (x x✝³) * ψ x ^ 2 = WP (i % 4) c (x x✝³) (x x✝¹) * ψ x ^ 2
      have e (x y) : WP (i%4) c x y = WP (i%4) c y x := by unfold WP; rw [norm_sub_rev x y]; /-> ⊢ cut (rT (i % 4)) ‖x - c‖ * cut (rT (i % 4)) ‖y - c‖ * (1 / ‖y - x‖ - 0.998 * softCoulomb 0.78 ‖y - x‖) = cut (rT (i % 4)) ‖y - c‖ * cut (rT (i % 4)) ‖x - c‖ * (1 / ‖y - x‖ - 0.998 * softCoulomb 0.78 ‖y - x‖) -/ ring
      rw [e]
  have I : HI (Eat i c ψ) (∑ e, ((∫ x, WW i ‖x e-c‖*gradSqOf e ψ x)/2+(∫ x, VV i ‖x e-c‖*ψ x^2)+∑ j ∈ Iio e, ∫ x, WP (i%4) c (x e) (x j)*ψ x^2)) := by
    refine HI.sm _ fun e _ => ?_
    --> e : Fin N;  x✝ : e ∈ univ
    --> ⊢ HI (fun x => WW i ‖x e - c‖ * gradSqOf e ψ x / 2 + VV i ‖x e - c‖ * ψ x ^ 2 + ∑ f < e, WP (i % 4) c (x e) (x f) * ψ x ^ 2) …
    have a : Integrable fun x : Config N => WW i ‖x e-c‖*gradSqOf e ψ x/2 := by fun_prop
    have b : Integrable fun x : Config N => VV i ‖x e-c‖*ψ x^2 := by unfold VV; /-> ⊢ Integrable (fun x => cut (rR (i % 4)) ‖x e - c‖ * (-nZ (i % 4) / ‖x e - c‖ + JJ i ‖x e - c‖ + shift i) * ψ x ^ 2) volume -/ fun_prop
    have d := HI.sm (Iio e) (f := fun j (x : Config N) => WP (i%4) c (x e) (x j)*ψ x^2) fun j h => ⟨by have := (mem_Iio.1 h).ne'; unfold WP; fun_prop (disch := assumption),rfl⟩
    --> d : HI (fun x => ∑ i_1 < e, WP (i % 4) c (x e) (x i_1) * ψ x ^ 2) (∑ i_1 < e, ∫ (x : Config N), (fun x => WP (i % 4) c (x e) (x i_1) * ψ x ^ 2) x)
    exact ⟨(a.fun_add b).fun_add d.1, by rw [integral_add (a.fun_add b) d.1,integral_add a b,integral_div,d.2]⟩
  refine ⟨I.1, ?_⟩
  --> ⊢ aE i ≤ ∫ (x : Config N), Eat i c ψ x
  rw [I.2,sum_add_distrib]
  --> ⊢ aE i ≤ ∑ x, ((∫ (x_1 : Config N), WW i ‖x_1 x - c‖ * gradSqOf x ψ x_1) / 2 + ∫ (x_1 : Config N), VV i ‖x_1 x - c‖ * ψ x_1 ^ 2) + ∑ x, ∑ j < x, ∫ (x_1 : Config N), WP (i % 4) c (x_1 x) (x_1 j) * ψ x_1 ^ 2
  obtain ⟨p1,p2,E⟩ := A.2.2.2.2.2.1 i hi
  --> p1 : psd (nO (i % 4)) fun p q => Pf i p q
  --> p2 : psd (nO (i % 4)) fun p q => Hm i p q + Bf i p q + Pf i p q
  --> E : aE i ≤ H0 i - 2 * ∑ p ∈ range (nO (i % 4)), Pf i p p - 1e-9
  have q1 := (g1_bounds m p1).2
  --> q1 : ∑ p ∈ range (nO (i % 4)), ∑ q ∈ range (nO (i % 4)), Pf i p q * g1 m p q ≤ 2 * ∑ p ∈ range (nO (i % 4)), Pf i p p
  have q2 := (g1_bounds m p2).1
  --> q2 : 0 ≤ ∑ p ∈ range (nO (i % 4)), ∑ q ∈ range (nO (i % 4)), (Hm i p q + Bf i p q + Pf i p q) * g1 m p q
  simp only [add_mul,sum_add_distrib] at q2
  --> q2 : 0 ≤ ∑ x ∈ range (nO (i % 4)), ∑ x_1 ∈ range (nO (i % 4)), Hm i x x_1 * g1 m x x_1 + ∑ x ∈ range (nO (i % 4)), ∑ x_1 ∈ range (nO (i % 4)), Bf i x x_1 * g1 m x x_1 + ∑ x ∈ range (nO (i % 4)), ∑ x_1 ∈ range (nO (i % 4)), Pf i x x_1 * g1 m x x_1
  have e : ∑ p ∈ range (nM (i%4)), ∑ q ∈ range (nM (i%4)), Hm i p q*g1 m p q = ∑ p ∈ range (nO (i%4)), ∑ q ∈ range (nO (i%4)), Hm i p q*g1 m p q := by
    rw [← sum_product',← sum_product']
    --> ⊢ ∑ x ∈ range (nM (i % 4)) ×ˢ range (nM (i % 4)), Hm i x.1 x.2 * g1 m x.1 x.2 = ∑ x ∈ range (nO (i % 4)) ×ˢ range (nO (i % 4)), Hm i x.1 x.2 * g1 m x.1 x.2
    exact sum_subset (product_subset_product (range_mono MO) (range_mono MO)) fun a _ h => by rw [Hm,if_neg (by simpa using h),zero_mul]
  linarith [sos m H K hi]
end My
end
end

-- Module Up
def Up.Facts : Prop :=
  (∀ «g» : ℕ, «g» < (2 : ℕ) → ((∀ «p» : ℕ, «p» < (Numerics.«hn») → ((0 : ℝ) < (Numerics.«ha» «g» «p»))) ∧ ((∀ «s» : ℕ, «s» < (2 : ℕ) → (∀ «i» : ℕ, «i» < ((11 : ℕ) - «s») → ((0 : ℝ) < (Numerics.«hW» «g» «s» «i» «i»)))) ∧ (((((Numerics.«nrep» «g») + (∑ «p» ∈ Finset.range (Numerics.«hn»), (∑ «q» ∈ Finset.range (Numerics.«hn»), ((Numerics.«hR» «g» «p» «q») * (Numerics.«hH» «g» «p» «q»))))) + ((∑ «p» ∈ Finset.range (Numerics.«hn»), (Numerics.«hL» «p» «g»)) / (4 : ℝ)))) ≤ (Numerics.«hE» «g»))))) ∧
  True
section

end

-- Module UpP
section
noncomputable section
namespace My
open QM Numerics Finset Real
set_option maxHeartbeats 1000000
def ctr (i : ℕ) : Space := !₂[nX i 0,nX i 1,nX i 2]
def nuc (g : ℕ) := nucleiOf 4 nZ fun a => nX (4*g+a)
lemma fb_eq (x) : fb x = boys 0 x := by
  unfold fb; split_ifs with h; /-> h : x < 1e-12  ⊢ boys 0 x = boys 0 x -/ · rfl
  --> h : ¬x < 1e-12  ⊢ erf √x * √(π / x) / 2 = boys 0 x
  have x0 : 0 < x := lt_of_lt_of_le (by norm_num) (not_lt.1 h)
  have := softCoulomb_eq_erf (√x) one_ne_zero
  --> this : softCoulomb (√x) 1 = erf (√x * 1) / 1
  simp [softCoulomb_eq_boys,sq_sqrt x0.le] at this
  --> this : 2 * √x / √π * boys 0 x = erf √x
  rw [← this,sqrt_div pi_pos.le]; /-> ⊢ 2 * √x / √π * boys 0 x * (√π / √x) / 2 = boys 0 x -/ field_simp
def bs (g p : ℕ) := gto (ha g p) !₂[hA g p 0,hA g p 1,hA g p 2] fun _ => 0
lemma prod0 (a A b B) : qm_product a A 0 b B 0 0 = exp (-(a*b/(a+b))*(A-B)^2) := by
  simp only [qm_product]; rw [qm_expansion]; simp
lemma tri (F : ℕ → ℕ → ℝ) (h : ∀ p q, F p q = F q p) (n) : ∑ p ∈ range n, (F p p+2*∑ q ∈ range p, F p q) = ∑ p ∈ range n, ∑ q ∈ range n, F p q := by
  induction n with
  | zero => simp
  | succ n ih => rw [sum_range_succ,ih]; simp only [sum_range_succ,sum_add_distrib,h n]; ring
lemma hp_s (g p q) : hp g p q = hp g q p := add_comm _ _
lemma hP_s (g p q k) : hP g p q k = hP g q p k := by unfold hP; rw [hp_s]; /-> ⊢ (ha g p * hA g p k + ha g q * hA g q k) / hp g q p = (ha g q * hA g q k + ha g p * hA g p k) / hp g q p -/ ring
lemma hK_s (g p q) : hK g p q = hK g q p := by simp only [hK,hp_s g p q,mul_comm (ha g p),sub_sq_comm (hA g p _)]
lemma hD_s (g s p q) : hD g s p q = hD g s q p := by unfold hD; /-> ⊢ ∑ i ∈ range (11 - s), hU g s i p * hU g s i q = ∑ i ∈ range (11 - s), hU g s i q * hU g s i p -/ sring
lemma hG_s (g p q r s) : hG g p q r s = hG g p q s r := by simp only [hG,hp_s g r s,hP_s g r s,hK_s g r s]
lemma hG_t (g p q r s) : hG g p q r s = hG g q p r s := by simp only [hG,hp_s g p q,hP_s g p q,hK_s g p q]
lemma upper (H : Up.Facts) {g} (hg : g < 2) : (molecule 21 11 (nuc g)).groundEnergy ≤ hE g := by
  obtain ⟨a0,w0,E⟩ := H.1 g hg
  --> a0 : ∀ p < hn, 0 < ha g p;  w0 : ∀ s < 2, ∀ i < 11 - s, 0 < hW g s i i
  --> E : nrep g + ∑ p ∈ range hn, ∑ q ∈ range hn, hR g p q * hH g p q + (∑ p ∈ range hn, hL p g) / 4 ≤ hE g
  have T (p) (h : p < hn) : Trial (bs g p) := trial_gto (a0 p h)
  have O (s) (hs : s < 2) : Orbitals (11-s) (combine hn (bs g) (hU g s)) :=
    orbitals_of_gramSchmidt T (hS g) (hC g s) (hW g s) (fun p a q b => by
      --> s : ℕ;  hs : s < 2;  p : ℕ;  a : p < hn;  q : ℕ;  b : q < hn
      --> ⊢ ∫ (y : Space), bs g p y * bs g q y = hS g p q
      simp [bs,gto_overlap (add_pos (a0 p a) (a0 q b)),hS,Fin.prod_univ_three,prod_range_succ])
      (fun j _ i _ => by rw [hW]; rfl) (fun i p => by rw [hU]) (w0 s hs)
  have O0 : Orbitals 11 _ := O 0 (by omega)
  --> O0 : Orbitals 11 (combine hn (bs g) (hU g 0))
  have O1 : Orbitals 10 _ := O 1 (by omega)
  --> O1 : Orbitals 10 (combine hn (bs g) (hU g 1))
  obtain ⟨t,P,n⟩ := occupy_spec (N := 21) O0 O1 rfl
  --> t : Trial (occupy 21 11 (combine hn (bs g) (hU g 0)) (combine hn (bs g) (hU g 1)))
  --> P : Pauli 11 (occupy 21 11 (combine hn (bs g) (hU g 0)) (combine hn (bs g) (hU g 1)))
  --> n : ∫ (x : Config 21), occupy 21 11 (combine hn (bs g) (hU g 0)) (combine hn (bs g) (hU g 1)) x ^ 2 = 1
  refine (regular_molecule _ _ _).groundEnergy_le ((smoothable_pauli 11).admits t P) (by rw [n]; simp) ?_
  --> ⊢ (molecule 21 11 (nuc g)).energy (occupy 21 11 (combine hn (bs g) (hU g 0)) (combine hn (bs g) (hU g 1))) ≤ hE g * ∫ (x : Config 21), occupy 21 11 (combine hn (bs g) (hU g 0)) (combine hn (bs g) (hU g 1)) x ^ 2
  rw [n,mul_one,← form_self,(elements_molecule 21 11 (nuc g)).density T (P := hD g 0) (Q := hD g 1) O0 O1 rfl (fun _ _ => rfl) (fun _ _ => rfl)]
  refine le_trans (le_of_eq ?_) E
  refine congrArg₂ _ (congrArg₂ _ nuclearRepulsion_nucleiOf ?_) ?_
  --> ⊢ ∑ p ∈ range hn, ∑ q ∈ range hn, (hD g 0 p q + hD g 1 p q) * form₁ (fun y => -(List.map (fun n => n.1 / ‖y - n.2‖) (nuc g)).sum) (bs g p) (bs g q) = ∑ p ∈ range hn, ∑ q ∈ range hn, hR g p q * hH g p q
  · refine sum_congr rfl fun p a => sum_congr rfl fun q b => congrArg _ ?_
    --> p : ℕ;  a : p ∈ range hn;  q : ℕ;  b : q ∈ range hn
    --> ⊢ form₁ (fun y => -(List.map (fun n => n.1 / ‖y - n.2‖) (nuc g)).sum) (bs g p) (bs g q) = hH g p q
    rw [mem_range] at a b
    --> a : p < hn;  b : q < hn
    have h := add_pos (a0 p a) (a0 q b)
    --> h : 0 < ha g p + ha g q
    have t1 := T p a; have t2 := T q b
    --> t1 : Trial (bs g p);  t2 : Trial (bs g q)
    simp only [nuc,sum_nucleiOf]
    --> ⊢ form₁ (fun y => -∑ x ∈ range 4, nZ x / ‖y - !₂[nX (4 * g + x) 0, nX (4 * g + x) 1, nX (4 * g + x) 2]‖) (bs g p) (bs g q) = hH g p q
    rw [form₁_eq (by fun_prop) t1 t2,hH,sub_eq_add_neg]; congr 1
    --> ⊢ ∑ k, (∫ (x : Space), pd (unit k) (bs g p) x * pd (unit k) (bs g q) x) / 2 = ∑ k ∈ range 3, hT g p q k / 2
    · simp [bs,gto_slopes h,hT,Fin.prod_univ_three,prod_range_succ,Fin.sum_univ_three,sum_range_succ]
    --> ⊢ ∫ (x : Space), (-∑ x_1 ∈ range 4, nZ x_1 / ‖x - !₂[nX (4 * g + x_1) 0, nX (4 * g + x_1) 1, nX (4 * g + x_1) 2]‖) * (bs g p x * bs g q x) = -∑ a ∈ range 4, nZ a * hV g p q (4 * g + a)
    · simp only [neg_mul,integral_neg,sum_mul]
      --> ⊢ -∫ (a : Space), ∑ i ∈ range 4, nZ i / ‖a - !₂[nX (4 * g + i) 0, nX (4 * g + i) 1, nX (4 * g + i) 2]‖ * (bs g p a * bs g q a) = …
      rw [integral_finsetSum _ (by intros; fun_prop)]; congr 1; sc
      --> x✝ : x✝¹ ∈ range 4
      --> ⊢ ∫ (a : Space), nZ x✝¹ / ‖a - !₂[nX (4 * g + x✝¹) 0, nX (4 * g + x✝¹) 1, nX (4 * g + x✝¹) 2]‖ * (bs g p a * bs g q a) = nZ x✝¹ * hV g p q (4 * g + x✝¹)
      simp only [div_eq_mul_one_div (nZ _),mul_assoc,integral_const_mul]; congr 1
      --> ⊢ ∫ (a : Space), 1 / … * (bs g p a * bs g q a) = hV g p q (4 * g + x✝¹)
      rw [bs,bs,gto_coulomb h]
      --> ⊢ (2 * π / (ha g p + ha g q) * hermiteSum (ha g p) !₂[hA g p 0, hA g p 1, hA g p 2] (fun x => 0) (ha g q) !₂[hA g q 0, hA g q 1, hA g q 2] (fun x => 0) fun t => hermiteCoulomb 0 (ha g p + ha g q) t (productCentre (ha g p) !₂[hA g p 0, hA g p 1, hA g p 2] (ha g q) !₂[hA g q 0, hA g q 1, hA g q 2] - …)) = hV g p q (4 * g + x✝¹)
      simp [hermiteSum,prod0,hermiteCoulomb_zero,hV,fb_eq,hK,hP,hp,productCentre,sum_range_succ,prod_range_succ]; ring
  --> ⊢ (∑ p ∈ range hn, ∑ q ∈ range hn, ∑ r ∈ range hn, ∑ s ∈ range hn, ((hD g 0 p q + hD g 1 p q) * (hD g 0 r s + hD g 1 r s) - hD g 0 p s * hD g 0 q r - hD g 1 p s * hD g 1 q r) * ∫ (y : Space) (z : Space), (bs g p * bs g q) y * (bs g r * bs g s) z / ‖y - z‖) / 2 = (∑ p ∈ range hn, hL p g) / 4
  · have J (p q) : hJ g p q = ∑ r ∈ range hn, ∑ s ∈ range hn, hF g p q r s := tri _ (fun r s => by
      --> p q r s : ℕ  ⊢ hF g p q r s = hF g p q s r
      simp only [hF,hR,hG_s g p q r s,hD_s g _ r s,sum_range_succ,sum_range_zero]; ring) _
    unfold hL
    --> ⊢ … = (∑ p ∈ range hn, (hJ g p p + 2 * ∑ q ∈ range p, hJ g p q)) / 4
    rw [tri _ fun p q => by rw [J,J]; sc; sc; simp only [hF,hR,hG_t g p q,hD_s g _ p q,sum_range_succ,sum_range_zero]; /-> p q : ℕ;  x✝² : x✝³ ∈ range hn;  x✝ : x✝¹ ∈ range hn  ⊢ (long) -/ ring,
      show ∀ x : ℝ, x/4 = x/2/2 from fun x => by ring]
    --> ⊢ … = (∑ p ∈ range hn, ∑ q ∈ range hn, hJ g p q) / 2 / 2
    congr 1; rw [sum_div]; refine sum_congr rfl fun p a => ?_
    --> p : ℕ;  a : p ∈ range hn  ⊢ … = (∑ q ∈ range hn, hJ g p q) / 2
    rw [sum_div]; refine sum_congr rfl fun q b => ?_
    --> q : ℕ;  b : q ∈ range hn  ⊢ … = hJ g p q / 2
    let F := fun r s => ((hD g 0 p q+hD g 1 p q)*(hD g 0 r s+hD g 1 r s)-hD g 0 p s*hD g 0 q r-hD g 1 p s*hD g 1 q r)*hG g p q r s
    have e (r s) : hF g p q r s = F r s+F s r := by
      simp only [F,hF,hR,hG_s g p q r s,hD_s g _ r s,sum_range_succ,sum_range_zero]; ring
    simp only [J,e,sum_add_distrib]
    --> ⊢ … = (∑ x ∈ range hn, ∑ x_1 ∈ range hn, F x x_1 + ∑ x ∈ range hn, ∑ x_1 ∈ range hn, F x_1 x) / 2
    rw [sum_comm (f := fun r s => F s r),add_self_div_two]
    --> ⊢ ∑ r ∈ range hn, ∑ s ∈ range hn, ((hD g 0 p q + hD g 1 p q) * (hD g 0 r s + hD g 1 r s) - hD g 0 p s * hD g 0 q r - hD g 1 p s * hD g 1 q r) * ∫ (y : Space) (z : Space), (bs g p * bs g q) y * (bs g r * bs g s) z / ‖y - z‖ = ∑ x ∈ range hn, ∑ x_1 ∈ range hn, F x x_1
    refine sum_congr rfl fun r c => sum_congr rfl fun s d => congrArg _ ?_
    --> r : ℕ;  c : r ∈ range hn;  s : ℕ;  d : s ∈ range hn
    --> ⊢ ∫ (y : Space) (z : Space), (bs g p * bs g q) y * (bs g r * bs g s) z / ‖y - z‖ = hG g p q r s
    rw [mem_range] at a b c d
    --> a : p < hn;  b : q < hn;  c : r < hn;  d : s < hn
    simp only [Pi.mul_apply,bs]
    --> ⊢ ∫ (y : Space) (z : Space), gto (ha g p) !₂[hA g p 0, hA g p 1, hA g p 2] (fun x => 0) y * gto (ha g q) !₂[hA g q 0, hA g q 1, hA g q 2] (fun x => 0) y * (gto (ha g r) !₂[hA g r 0, hA g r 1, hA g r 2] (fun x => 0) z * gto (ha g s) !₂[hA g s 0, hA g s 1, hA g s 2] (fun x => 0) z) / ‖y - z‖ = hG g p q r s
    rw [gto_repulsion (add_pos (a0 p a) (a0 q b)) (add_pos (a0 r c) (a0 s d)),← div_div]
    simp [hermiteSum,prod0,hermiteCoulomb_zero,hG,fb_eq,hK,hP,hp,productCentre,sum_range_succ,prod_range_succ]; ring
end My
end
end

-- Module Low
def Low.Facts : Prop :=
  (∀ «i» : ℕ, «i» < (8 : ℕ) → (((Numerics.«vm» «i» (0 : ℕ)) = (Numerics.«rR» («i» % (4 : ℕ)))) ∧ (((Numerics.«vm» «i» (600 : ℕ)) = (0 : ℝ)) ∧ (∀ «j» : ℕ, «j» < (600 : ℕ) → ((-(Numerics.«shift» «i»)) ≤ ((Numerics.«vP» «i» (Numerics.«vm» «i» «j») (Numerics.«vm» «i» («j» + (1 : … (the rest restates the numerics in Lean)
section

end

-- Module LowP
section
noncomputable section
namespace My
open QM Numerics Finset Real
set_option maxHeartbeats 1000000
lemma ctr_k (i) (k : Fin 3) : ctr i k = nX i k := by fin_cases k <;> rfl
lemma ctr_d (i j) : dsq i j = ‖ctr i-ctr j‖^2 := by simp [dsq,EuclideanSpace.real_norm_sq_eq,ctr_k,Finset.sum_range]
variable (R : Rad.Facts) (L : Low.Facts) {g : ℕ} (hg : g < 2)
include R L hg
lemma W_sum (x : Space) : ∑ a ∈ range 4, WW (4*g+a) ‖x-ctr (4*g+a)‖ ≤ 1 := by
  by_cases h : ∀ k : Fin 3, x k ∈ Set.Icc (mesh g k 0) (mesh g k 400)
  --> h : ∀ (k : Fin 3), x.ofLp k ∈ Set.Icc (mesh g (↑k) 0) (mesh g (↑k) 400)
  · choose j hj c using fun k : Fin 3 => exists_mesh_cell (mesh g k) (by omega) (h k)
    --> j : Fin 3 → ℕ;  hj : ∀ (k : Fin 3), j k < 400
    --> c : ∀ (k : Fin 3), x.ofLp k ∈ Set.Icc (mesh g (↑k) (j k)) (mesh g (↑k) (j k + 1))
    refine le_trans (sum_le_sum fun a ha => ?_) (L.2.2.1 g hg _ (hj 0) _ (hj 1) _ (hj 2))
    --> a : ℕ;  ha : a ∈ range 4
    --> ⊢ … ≤ wt (4 * g + a) (min 1400 (dn (4 * g + a) 0 (j 0) + dn (4 * g + a) 1 (j 1) + dn (4 * g + a) 2 (j 2)))
    rw [mem_range] at ha
    --> ha : a < 4
    have hi : 4*g+a < 8 := by omega
    refine (mul_le_of_le_one_left (wt_nn R hi _) ((le_abs_self _).trans (abs_cut _ _))).trans (wt_anti R hi (min_le_min le_rfl (Nat.le_floor ?_)) (min_le_left _ _))
    --> ⊢ ↑(dn (4 * g + a) 0 (j 0) + dn (4 * g + a) 1 (j 1) + dn (4 * g + a) 2 (j 2)) ≤ 100 * ‖x - ctr (4 * g + a)‖ ^ 2
    have d (k : Fin 3) : (dn (4*g+a) k (j k) : ℝ) ≤ 100*(x-ctr (4*g+a)) k^2 := by
      rcases (L.2.1 g hg a ha k k.2).2.2 _ (hj k) with e | e
      --> e : dn (4 * g + a) (↑k) (j k) = 0
      · rw [e,Nat.cast_zero]; /-> ⊢ 0 ≤ 100 * (x - ctr (4 * g + a)).ofLp k ^ 2 -/ positivity
      --> e : ↑(dn (4 * g + a) (↑k) (j k)) ≤ 100 * max 0 (max (mesh g (↑k) (j k) - nX (4 * g + a) ↑k) (nX (4 * g + a) ↑k - mesh g (↑k) (j k + 1))) ^ 2
      refine e.trans ?_
      --> ⊢ 100 * max 0 (max (mesh g (↑k) (j k) - nX (4 * g + a) ↑k) (nX (4 * g + a) ↑k - mesh g (↑k) (j k + 1))) ^ 2 ≤ …
      rw [PiLp.sub_apply,ctr_k,← sq_abs (x k-_)]; gcongr
      --> ⊢ … ≤ |x.ofLp k - nX (4 * g + a) ↑k|
      exact max_le (abs_nonneg _) (max_le (by linarith [(c k).1,le_abs_self (x k-nX (4*g+a) k)]) (by linarith [(c k).2,neg_le_abs (x k-nX (4*g+a) k)]))
    rw [EuclideanSpace.real_norm_sq_eq,mul_sum,Fin.sum_univ_three]; push_cast
    --> ⊢ ↑(dn (4 * g + a) 0 (j 0)) + ↑(dn (4 * g + a) 1 (j 1)) + ↑(dn (4 * g + a) 2 (j 2)) ≤ 100 * (x - ctr (4 * g + a)).ofLp 0 ^ 2 + 100 * (x - ctr (4 * g + a)).ofLp 1 ^ 2 + 100 * (x - ctr (4 * g + a)).ofLp 2 ^ 2
    exact add_le_add (add_le_add (d 0) (d 1)) (d 2)
  --> h : ¬∀ (k : Fin 3), x.ofLp k ∈ Set.Icc (mesh g (↑k) 0) (mesh g (↑k) 400)
  · rw [sum_eq_zero]; /-> ⊢ 0 ≤ 1 -/ simp
    --> ⊢ ∀ x_1 ∈ range 4, WW (4 * g + x_1) ‖x - ctr (4 * g + x_1)‖ = 0
    intro a ha; rw [mem_range] at ha
    --> a : ℕ;  ha : a < 4  ⊢ WW (4 * g + a) ‖x - ctr (4 * g + a)‖ = 0
    refine mul_eq_zero_of_left (if_neg fun n => h fun k => ?_) _
    --> n : ‖x - ctr (4 * g + a)‖ ≤ rR ((4 * g + a) % 4);  k : Fin 3
    --> ⊢ x.ofLp k ∈ Set.Icc (mesh g (↑k) 0) (mesh g (↑k) 400)
    rw [show (4*g+a)%4 = a by omega] at n
    --> n : ‖x - ctr (4 * g + a)‖ ≤ rR a
    have := (PiLp.norm_apply_le _ k).trans n
    --> this : ‖(x - ctr (4 * g + a)).ofLp k‖ ≤ rR a
    rw [PiLp.sub_apply,ctr_k,Real.norm_eq_abs,abs_le] at this
    --> this : -rR a ≤ x.ofLp k - nX (4 * g + a) ↑k ∧ x.ofLp k - nX (4 * g + a) ↑k ≤ rR a
    obtain ⟨p,q,-⟩ := L.2.1 g hg a ha k k.2
    --> p : mesh g (↑k) 0 + rR a ≤ nX (4 * g + a) ↑k;  q : nX (4 * g + a) ↑k + rR a ≤ mesh g (↑k) 400
    constructor <;> linarith [this.1,this.2]
lemma V_le {a} (ha : a < 4) (r) : VV (4*g+a) r ≤ JJ (4*g+a) r-nZ a/r+shift (4*g+a) := by
  obtain ⟨p,q,c⟩ := L.1 (4*g+a) (by omega)
  --> p : vm (4 * g + a) 0 = rR ((4 * g + a) % 4);  q : vm (4 * g + a) 600 = 0
  --> c : ∀ j < 600, -shift (4 * g + a) ≤ vP (4 * g + a) (vm (4 * g + a) j) (vm (4 * g + a) (j + 1)) 0 + ∑ k ∈ range 5, min 0 (vP (4 * g + a) (vm (4 * g + a) j) (vm (4 * g + a) (j + 1)) (k + 1))
  have e : (4*g+a)%4 = a := by omega
  generalize 4*g+a = i at *; subst e
  --> i : ℕ;  p : vm i 0 = rR (i % 4);  q : vm i 600 = 0
  --> c : ∀ j < 600, -shift i ≤ vP i (vm i j) (vm i (j + 1)) 0 + ∑ k ∈ range 5, min 0 (vP i (vm i j) (vm i (j + 1)) (k + 1))
  --> ha : i % 4 < 4  ⊢ VV i r ≤ JJ i r - nZ (i % 4) / r + shift i
  unfold VV cut; split_ifs with h
  --> h : r ≤ rR (i % 4)  ⊢ 1 * (-nZ (i % 4) / r + JJ i r + shift i) ≤ JJ i r - nZ (i % 4) / r + shift i
  · apply le_of_eq; /-> ⊢ 1 * (-nZ (i % 4) / r + JJ i r + shift i) = JJ i r - nZ (i % 4) / r + shift i -/ ring
  --> h : ¬r ≤ rR (i % 4)  ⊢ 0 * (-nZ (i % 4) / r + JJ i r + shift i) ≤ JJ i r - nZ (i % 4) / r + shift i
  have r0 := (R.1 _ ha).1
  --> r0 : 0 < rR (i % 4)
  rw [← p] at r0 h
  --> h : ¬r ≤ vm i 0;  r0 : 0 < vm i 0
  have M : Minorant (vm i 0) 5 (fun r => -nZ (i%4)/r^1+JJ i r) (vP i) := (minorant_power _ 1 r0).add (Minorant.sum fun n _ => minorant_soft _ _)
  have := M.le (x := r) c (by omega) r0.le (by linarith) (by linarith) (.inl q)
  --> this : -shift i ≤ -nZ (i % 4) / r ^ 1 + JJ i r
  rw [pow_one,neg_div] at this; /-> this : -shift i ≤ -(nZ (i % 4) / r) + JJ i r -/ linarith
lemma WP_sum {x y : Space} (h : x ≠ y) : ∑ a ∈ range 4, WP ((4*g+a)%4) (ctr (4*g+a)) x y ≤ 1/‖x-y‖-0.998*softCoulomb 0.78 ‖x-y‖ := by
  simp only [WP,← sum_mul]
  --> ⊢ (∑ i ∈ range 4, cut (rT ((4 * g + i) % 4)) ‖x - ctr (4 * g + i)‖ * cut (rT ((4 * g + i) % 4)) ‖y - ctr (4 * g + i)‖) * (1 / ‖x - y‖ - 0.998 * softCoulomb 0.78 ‖x - y‖) ≤ …
  refine mul_le_of_le_one_left (W_nn (norm_sub_pos_iff.2 h)) ((sum_le_sum fun a _ => mul_le_of_le_one_right (cut_nn _ _) ((le_abs_self _).trans (abs_cut _ _))).trans ?_)
  --> ⊢ ∑ i ∈ range 4, cut (rT ((4 * g + i) % 4)) ‖x - ctr (4 * g + i)‖ ≤ 1
  simp only [cut,sum_boole,Nat.cast_le_one,card_le_one,mem_filter,mem_range]
  --> ⊢ ∀ (a : ℕ), a < 4 ∧ ‖x - ctr (4 * g + a)‖ ≤ rT ((4 * g + a) % 4) → ∀ (b : ℕ), b < 4 ∧ ‖x - ctr (4 * g + b)‖ ≤ rT ((4 * g + b) % 4) → a = b
  rintro a ⟨ha,p⟩ b ⟨hb,q⟩
  --> a : ℕ;  ha : a < 4;  p : ‖x - ctr (4 * g + a)‖ ≤ rT ((4 * g + a) % 4);  b : ℕ;  hb : b < 4
  --> q : ‖x - ctr (4 * g + b)‖ ≤ rT ((4 * g + b) % 4)
  refine (L.2.2.2.1 g hg a ha b hb).resolve_right ?_
  --> ⊢ ¬rT a + rT b < √(dsq (4 * g + a) (4 * g + b))
  rw [show (4*g+a)%4 = a by omega] at p; rw [show (4*g+b)%4 = b by omega] at q
  --> p : ‖x - ctr (4 * g + a)‖ ≤ rT a;  q : ‖x - ctr (4 * g + b)‖ ≤ rT b
  rw [ctr_d,sqrt_sq (norm_nonneg _)]
  --> ⊢ ¬rT a + rT b < ‖ctr (4 * g + a) - ctr (4 * g + b)‖
  linarith [norm_sub_le_norm_sub_add_norm_sub (ctr (4*g+a)) x (ctr (4*g+b)),norm_sub_rev x (ctr (4*g+a))]
def C0 (g : ℕ) := nrep g-0.998*(eref g/2+21/√(2*π*(1/(2*0.78^2))))-21*∑ a ∈ range 4, shift (4*g+a)
lemma point (ψ) (x : Config 21) (hx : ∀ i j, i ≠ j → x i ≠ x j) :
    ∑ a ∈ range 4, Eat (4*g+a) (ctr (4*g+a)) ψ x+C0 g*ψ x^2 ≤ kinetic (fun _ => 1) ψ x+(coulomb (nuc g) x+nuclearRepulsion (nuc g))*ψ x^2 := by
  have O := onsager_clouds x (w := fun _ => 1/(2*0.78^2)) (fun _ => by norm_num) (range 4 ×ˢ range 5) (fun a => refq (4*g+a.1) a.2/0.998) (fun a => ctr (4*g+a.1)) (v := fun a => refv a.2) fun a h => L.2.2.2.2.1 _ (mem_range.1 (mem_product.1 h).2)
  have mu : 1/√(1/(2*0.78^2)+1/(2*0.78^2)) = (0.78:ℝ) := by
    rw [show (1/(2*0.78^2)+1/(2*0.78^2):ℝ) = (1/0.78)^2 by norm_num,sqrt_sq] <;> norm_num
  have k (i j a b) : softCoulomb (1/√(refv a+refv b)) ‖ctr i-ctr j‖ = kref i j a b := by simp only [kref,ctr_d,softCoulomb_eq_boys]
  have j (i r) : ∑ k ∈ range 5, refq i k/0.998*softCoulomb (1/√(1/(2*0.78^2)+refv k)) r = JJ i r/0.998 := by simp only [JJ,sum_div,refa]; sc; /-> x✝ : x✝¹ ∈ range 5  ⊢ refq i x✝¹ / 0.998 * softCoulomb (1 / √(1 / (2 * 0.78 ^ 2) + refv x✝¹)) r = refq i x✝¹ * softCoulomb (1 / √(1 / (2 * 0.78 ^ 2) + refv x✝¹)) r / 0.998 -/ exact div_mul_eq_mul_div _ _ _
  simp only [sum_product,mu,k,j,sum_sub_distrib,sum_const,card_univ,Fintype.card_fin,nsmul_eq_mul,Nat.cast_ofNat] at O
  --> O : ∑ x_1, ∑ x_2 ∈ range 4, JJ (4 * g + x_2) ‖x x_1 - ctr (4 * g + x_2)‖ / 0.998 - 21 * (1 / √(2 * π * (1 / (2 * 0.78 ^ 2)))) - (∑ x ∈ range 4, ∑ x_1 ∈ range 5, ∑ x_2 ∈ range 4, ∑ x_3 ∈ range 5, refq (4 * g + x) x_1 / 0.998 * kref (4 * g + x) (4 * g + x_2) x_1 x_3 * (refq (4 * g + x_2) x_3 / 0.998)) / 2 ≤ ∑ x_1, ∑ x_2 < x_1, softCoulomb 0.78 ‖x x_1 - x x_2‖
  simp only [← sum_div] at O
  --> O : (∑ i, ∑ i_1 ∈ range 4, JJ (4 * g + i_1) ‖x i - ctr (4 * g + i_1)‖) / 0.998 - … - … ≤ …
  change _-eref g/2 ≤ _ at O
  --> O : … - eref g / 2 ≤ …
  have N : nuclearRepulsion (nuc g) = nrep g := nuclearRepulsion_nucleiOf
  have V := sum_le_sum (s := univ) fun e _ => sum_le_sum fun a ha => V_le R L hg (mem_range.1 ha) ‖x e-ctr (4*g+a)‖
  --> V : ∑ i, ∑ i_1 ∈ range 4, VV (4 * g + i_1) ‖x i - ctr (4 * g + i_1)‖ ≤ ∑ i, ∑ i_1 ∈ range 4, (JJ (4 * g + i_1) ‖x i - ctr (4 * g + i_1)‖ - nZ i_1 / ‖x i - ctr (4 * g + i_1)‖ + shift (4 * g + i_1))
  have W := sum_le_sum (s := univ) fun e _ => sum_le_sum fun f hf => WP_sum R L hg (hx e f (mem_Iio.1 hf).ne')
  --> W : ∑ i, ∑ i_1 < i, ∑ a ∈ range 4, WP ((4 * g + a) % 4) (ctr (4 * g + a)) (x i) (x i_1) ≤ ∑ i, ∑ i_1 < i, (1 / ‖x i - x i_1‖ - 0.998 * softCoulomb 0.78 ‖x i - x i_1‖)
  simp only [sum_add_distrib,sum_sub_distrib,sum_const,card_univ,Fintype.card_fin,nsmul_eq_mul,Nat.cast_ofNat,← mul_sum] at V W
  --> V : … ≤ ∑ x_1, ∑ x_2 ∈ range 4, JJ (4 * g + x_2) ‖x x_1 - ctr (4 * g + x_2)‖ - ∑ x_1, ∑ x_2 ∈ range 4, nZ x_2 / ‖x x_1 - ctr (4 * g + x_2)‖ + 21 * ∑ x ∈ range 4, shift (4 * g + x)
  --> W : … ≤ ∑ x_1, ∑ x_2 < x_1, 1 / ‖x x_1 - x x_2‖ - 0.998 * ∑ i, ∑ i_1 < i, softCoulomb 0.78 ‖x i - x i_1‖
  simp only [Eat]; rw [sum_comm]; simp only [sum_add_distrib]; rw [add_assoc,add_assoc]
  --> ⊢ ∑ x_1, ∑ x_2 ∈ range 4, WW (4 * g + x_2) ‖x x_1 - ctr (4 * g + x_2)‖ * gradSqOf x_1 ψ x / 2 + (∑ x_1, ∑ x_2 ∈ range 4, VV (4 * g + x_2) ‖x x_1 - ctr (4 * g + x_2)‖ * ψ x ^ 2 + (∑ x_1, ∑ x_2 ∈ range 4, ∑ f < x_1, WP ((4 * g + x_2) % 4) (ctr (4 * g + x_2)) (x x_1) (x f) * ψ x ^ 2 + C0 g * ψ x ^ 2)) ≤ …
  apply add_le_add
  --> ⊢ … ≤ kinetic (fun x => 1) ψ x
  · rw [kinetic_eq]; refine sum_le_sum fun e _ => ?_
    --> e : Fin 21;  x✝ : e ∈ univ
    --> ⊢ ∑ x_1 ∈ range 4, WW (4 * g + x_1) ‖x e - ctr (4 * g + x_1)‖ * gradSqOf e ψ x / 2 ≤ gradSqOf e ψ x / (2 * 1)
    rw [← sum_div,← sum_mul,mul_one]; gcongr
    --> ⊢ (∑ i ∈ range 4, WW (4 * g + i) ‖x e - ctr (4 * g + i)‖) * gradSqOf e ψ x ≤ gradSqOf e ψ x
    exact mul_le_of_le_one_left (by unfold gradSqOf; positivity) (W_sum R L hg _)
  --> ⊢ ∑ x_1, ∑ x_2 ∈ range 4, VV (4 * g + x_2) ‖x x_1 - ctr (4 * g + x_2)‖ * ψ x ^ 2 + (∑ x_1, ∑ x_2 ∈ range 4, ∑ f < x_1, WP ((4 * g + x_2) % 4) (ctr (4 * g + x_2)) (x x_1) (x f) * ψ x ^ 2 + C0 g * ψ x ^ 2) ≤ (coulomb (nuc g) x + nuclearRepulsion (nuc g)) * ψ x ^ 2
  simp only [← sum_mul,← add_mul]
  --> ⊢ (∑ i, ∑ i_1 ∈ range 4, VV (4 * g + i_1) ‖x i - ctr (4 * g + i_1)‖ + (∑ i, ∑ i_1 ∈ range 4, ∑ i_2 < i, WP ((4 * g + i_1) % 4) (ctr (4 * g + i_1)) (x i) (x i_2) + C0 g)) * ψ x ^ 2 ≤ …
  refine mul_le_mul_of_nonneg_right ?_ (sq_nonneg _)
  --> ⊢ … + … ≤ coulomb (nuc g) x + nuclearRepulsion (nuc g)
  simp only [sum_comm (s := range 4) (t := Iio (_ : Fin 21))]
  --> ⊢ … + (∑ x_1, ∑ y < x_1, ∑ x_2 ∈ range 4, WP ((4 * g + x_2) % 4) (ctr (4 * g + x_2)) (x x_1) (x y) + C0 g) ≤ …
  rw [N,C0,div_eq_mul_one_div 21]; simp only [coulomb,nuc,sum_nucleiOf,sum_sub_distrib]
  --> ⊢ … + (… + (nrep g - 0.998 * (eref g / 2 + 21 * (1 / √(2 * π * (1 / (2 * 0.78 ^ 2))))) - 21 * ∑ a ∈ range 4, shift (4 * g + a))) ≤ ∑ x_1, ∑ j < x_1, 1 / ‖x x_1 - x j‖ - ∑ x_1, ∑ x_2 ∈ range 4, nZ x_2 / ‖x x_1 - !₂[nX (4 * g + x_2) 0, nX (4 * g + x_2) 1, nX (4 * g + x_2) 2]‖ + nrep g
  simp only [ctr,show (0.998:ℝ) = 499/500 by norm_num] at O V W ⊢
  --> V : ∑ i, ∑ i_1 ∈ range 4, VV (4 * g + i_1) ‖x i - !₂[nX (4 * g + i_1) 0, nX (4 * g + i_1) 1, nX (4 * g + i_1) 2]‖ ≤ ∑ x_1, ∑ x_2 ∈ range 4, JJ (4 * g + x_2) ‖x x_1 - !₂[nX (4 * g + x_2) 0, nX (4 * g + x_2) 1, nX (4 * g + x_2) 2]‖ - ∑ x_1, ∑ x_2 ∈ range 4, nZ x_2 / ‖x x_1 - !₂[nX (4 * g + x_2) 0, nX (4 * g + x_2) 1, nX (4 * g + x_2) 2]‖ + …
  --> O : (∑ i, ∑ i_1 ∈ range 4, JJ (4 * g + i_1) ‖x i - !₂[nX (4 * g + i_1) 0, nX (4 * g + i_1) 1, nX (4 * g + i_1) 2]‖) / (499 / 500) - … - eref g / 2 ≤ …
  --> W : ∑ i, ∑ i_1 < i, ∑ a ∈ range 4, WP ((4 * g + a) % 4) !₂[nX (4 * g + a) 0, nX (4 * g + a) 1, nX (4 * g + a) 2] (x i) (x i_1) ≤ … - 499 / 500 * …
  --> ⊢ (long)
  linarith
lemma lower (H : Pair.Facts) (A : Atom.Facts) (K : Sos.Facts) : lE g ≤ (molecule 21 11 (nuc g)).groundEnergy := by
  rw [(regular_molecule _ _ _).le_groundEnergy_iff_states]
  --> ⊢ ∀ (ψ : (Fin 21 → Space) → ℝ), (molecule 21 11 (nuc g)).IsState ψ → lE g ≤ (molecule 21 11 (nuc g)).energy ψ
  rintro ψ ⟨s,c,P,n⟩
  --> ψ : (Fin 21 → Space) → ℝ;  s : ContDiff ℝ (↑⊤) ψ;  c : HasCompactSupport ψ
  --> P : (molecule 21 11 (nuc g)).Allowed ψ;  n : ∫ (x : Fin 21 → Space), ψ x ^ 2 = 1
  have hψ : Test ψ := ⟨s,c⟩
  have a (a) (ha : a ∈ range 4) := atom R H A K (i := 4*g+a) (by have := mem_range.1 ha; omega) (ctr (4*g+a)) (by omega : 11 ≤ 21) hψ P n
  --> a : ∀ a ∈ range 4, Integrable (Eat (4 * g + a) (ctr (4 * g + a)) ψ) volume ∧ aE (4 * g + a) ≤ ∫ (x : Config 21), Eat (4 * g + a) (ctr (4 * g + a)) ψ x
  have I := integrable_finsetSum _ fun b h => (a b h).1
  --> I : Integrable (fun a => ∑ i ∈ range 4, Eat (4 * g + i) (ctr (4 * g + i)) ψ a) volume
  have J : Integrable fun x => C0 g*ψ x^2 := by fun_prop
  have m := integral_mono_ae (I.fun_add J) (by simp only [kinetic_eq]; fun_prop) (ae_distinct.mono (point R L hg ψ))
  --> m : ∫ (x : Config 21), ∑ i ∈ range 4, Eat (4 * g + i) (ctr (4 * g + i)) ψ x + C0 g * ψ x ^ 2 ≤ ∫ (x : Config 21), kinetic (fun x => 1) ψ x + (coulomb (nuc g) x + nuclearRepulsion (nuc g)) * ψ x ^ 2
  refine (L.2.2.2.2.2.1 g hg).trans (le_trans ?_ m)
  --> ⊢ ∑ a ∈ range 4, aE (4 * g + a) + (nrep g - 0.998 * (eref g / 2 + 21 / √(2 * π * (1 / (2 * 0.78 ^ 2)))) - 21 * ∑ a ∈ range 4, shift (4 * g + a)) ≤ ∫ (x : Config 21), ∑ i ∈ range 4, Eat (4 * g + i) (ctr (4 * g + i)) ψ x + C0 g * ψ x ^ 2
  rw [integral_add I J,integral_const_mul,n,mul_one,integral_finsetSum _ fun b h => (a b h).1]
  --> ⊢ … ≤ (∑ i ∈ range 4, ∫ (a : Config 21), Eat (4 * g + i) (ctr (4 * g + i)) ψ a) + C0 g
  exact add_le_add (sum_le_sum fun b h => (a b h).2) le_rfl
end My
end
end

-- Module Main
def Main.Facts : Prop :=
  (((-(7.27680 : ℝ)) ≤ ((Numerics.«lE» (0 : ℕ)) - (Numerics.«hE» (1 : ℕ)))) ∧ (((Numerics.«hE» (0 : ℕ)) - (Numerics.«lE» (1 : ℕ))) < (7.30368 : ℝ))) ∧
  True
theorem Facts.Rad (h : _root_.Facts) : Rad.Facts :=
  ⟨h.1, h.2.1, h.2.2.1, h.2.2.2.1, h.2.2.2.2.1, trivial⟩
theorem Facts.Pair (h : _root_.Facts) : Pair.Facts := …  -- left out, as it's much like another proof
theorem Facts.Sos (h : _root_.Facts) : Sos.Facts := …  -- left out, as it's much like another proof
theorem Facts.Atom (h : _root_.Facts) : Atom.Facts := …  -- left out, as it's much like another proof
theorem Facts.Up (h : _root_.Facts) : Up.Facts :=
  ⟨h.2.2.2.2.2.2.2.2.2.2.2.2.2.2.2.2.2.2.2.2.2.2.2.2.1, trivial⟩
theorem Facts.Low (h : _root_.Facts) : Low.Facts := …  -- left out, as it's much like another proof
theorem Facts.Main (h : _root_.Facts) : Main.Facts :=
  ⟨h.2.2.2.2.2.2.2.2.2.2.2.2.2.2.2.2.2.2.2.2.2.2.2.2.2.2.2.2.2.2.2.1, trivial⟩
section
lemma molA : molecule 21 11 geometryA = molecule 21 11 (My.nuc 0) := rfl
lemma molB : molecule 21 11 geometryB = molecule 21 11 (My.nuc 1) := by
  have k (a b c d : ℝ × Space) : molecule 21 11 [a,b,c,d] = molecule 21 11 [a,c,b,d] := by
    unfold molecule; congr 1; funext x; congr 1
    --> x : Fin 21 → Space  ⊢ coulomb [a, b, c, d] x = coulomb [a, c, b, d] x
    · refine Finset.sum_congr rfl fun i _ => ?_
      --> i : Fin 21;  x✝ : i ∈ Finset.univ
      --> ⊢ ∑ j < i, 1 / ‖x i - x j‖ - (List.map (fun n => n.1 / ‖x i - n.2‖) [a, b, c, d]).sum = ∑ j < i, 1 / ‖x i - x j‖ - (List.map (fun n => n.1 / ‖x i - n.2‖) [a, c, b, d]).sum
      simp only [List.map,List.sum_cons]; /-> ⊢ ∑ j < i, 1 / ‖x i - x j‖ - (a.1 / ‖x i - a.2‖ + (b.1 / ‖x i - b.2‖ + (c.1 / ‖x i - c.2‖ + (d.1 / ‖x i - d.2‖ + [].sum)))) = ∑ j < i, 1 / ‖x i - x j‖ - (a.1 / ‖x i - a.2‖ + (c.1 / ‖x i - c.2‖ + (b.1 / ‖x i - b.2‖ + (d.1 / ‖x i - d.2‖ + [].sum)))) -/ ring
    --> x : Fin 21 → Space  ⊢ nuclearRepulsion [a, b, c, d] = nuclearRepulsion [a, c, b, d]
    · simp only [nuclearRepulsion,List.map,List.sum_cons,norm_sub_rev b.2 c.2]; /-> ⊢ a.1 * b.1 / ‖a.2 - b.2‖ + (a.1 * c.1 / ‖a.2 - c.2‖ + (a.1 * d.1 / ‖a.2 - d.2‖ + [].sum)) + (b.1 * c.1 / ‖c.2 - b.2‖ + (b.1 * d.1 / ‖b.2 - d.2‖ + [].sum) + (c.1 * d.1 / ‖c.2 - d.2‖ + [].sum + ([].sum + 0))) = a.1 * c.1 / ‖a.2 - c.2‖ + (a.1 * b.1 / ‖a.2 - b.2‖ + (a.1 * d.1 / ‖a.2 - d.2‖ + [].sum)) + (c.1 * b.1 / ‖c.2 - b.2‖ + (c.1 * d.1 / ‖c.2 - d.2‖ + [].sum) + (b.1 * d.1 / ‖b.2 - d.2‖ + [].sum + ([].sum + 0))) -/ ring
  exact k _ _ _ _

theorem main : Facts → Claim (-7.27680) ∧ ¬Claim (7.30368) := by
  intro h
  --> h : Facts
  have l (g) (hg : g < 2) := My.lower h.Rad h.Low hg h.Pair h.Atom h.Sos
  --> l : ∀ g < 2, Numerics.lE g ≤ (molecule 21 11 (My.nuc g)).groundEnergy
  have u (g) (hg : g < 2) := My.upper h.Up hg
  --> u : ∀ g < 2, (molecule 21 11 (My.nuc g)).groundEnergy ≤ Numerics.hE g
  have m := h.Main.1
  --> m : -7.27680 ≤ Numerics.lE 0 - Numerics.hE 1 ∧ Numerics.hE 0 - Numerics.lE 1 < 7.30368
  simp only [Claim,quantity,molA,molB,not_le]
  --> ⊢ -7.27680 ≤ (molecule 21 11 (My.nuc 0)).groundEnergy - (molecule 21 11 (My.nuc 1)).groundEnergy ∧ (molecule 21 11 (My.nuc 0)).groundEnergy - (molecule 21 11 (My.nuc 1)).groundEnergy < 7.30368
  constructor <;> linarith [m.1,m.2,l 0 (by omega),l 1 (by omega),u 0 (by omega),u 1 (by omega)]
end
```
